# NaO¹¹⁺: spin contact: bounds proved in Lean

## Problem

I want rigorous lower and upper bounds on the Fermi contact spin density in the lowest state of NaO¹¹⁺ with its nuclei 1.4 bohr apart, among the states with 5 of the 8 spins up. That is the density of spin-up electrons less that of spin-down electrons at the oxygen nucleus at (0, 0, 0.811), in bohr⁻³. The Hamiltonian is the nonrelativistic Coulomb one, with fixed point nuclei, whose positions the Lean file below gives in bohr. If the lowest level is degenerate, I want the least value over its real wave functions.

## Result

The exact value is between -529.159 and 545.5221.

## The claim in Lean 4

```lean
import Mathlib

open MeasureTheory

abbrev Space := EuclideanSpace ℝ (Fin 3)

/-- `N` quantum particles: their masses, their potential energy, and a condition on their wave function. -/
structure Particles (N : ℕ) where
  mass : Fin N → ℝ
  potential : (Fin N → Space) → ℝ
  Allowed : ((Fin N → Space) → ℝ) → Prop

def Particles.IsState {N : ℕ} (S : Particles N) (ψ : (Fin N → Space) → ℝ) : Prop :=
  ContDiff ℝ (⊤ : ℕ∞) ψ ∧ HasCompactSupport ψ ∧ S.Allowed ψ ∧ ∫ x, ψ x ^ 2 = 1

noncomputable def kinetic {N : ℕ} (mass : Fin N → ℝ) (ψ : (Fin N → Space) → ℝ)
    (x : Fin N → Space) : ℝ :=
  ∑ i, ∑ k, fderiv ℝ ψ x (Pi.single i (EuclideanSpace.single k 1)) ^ 2 / (2 * mass i)

noncomputable def Particles.energy {N : ℕ} (S : Particles N) (ψ : (Fin N → Space) → ℝ) : ℝ :=
  ∫ x, (kinetic S.mass ψ x + S.potential x * ψ x ^ 2)

noncomputable def Particles.groundEnergy {N : ℕ} (S : Particles N) : ℝ :=
  sInf (S.energy '' {ψ | S.IsState ψ})

/-- The Pauli principle for electrons, of which the first `up` have spin up and the rest spin down. -/
def Pauli {N : ℕ} (up : ℕ) (ψ : (Fin N → Space) → ℝ) : Prop :=
  ∀ i j : Fin N, i ≠ j → (i.val < up ↔ j.val < up) → ∀ x, ψ (x ∘ Equiv.swap i j) = -ψ x

/-- The Coulomb energy of electrons at `x`, among nuclei given as (charge, position). -/
noncomputable def coulomb {N : ℕ} (nuclei : List (ℝ × Space)) (x : Fin N → Space) : ℝ :=
  ∑ i, ((∑ j ∈ Finset.Iio i, 1 / ‖x i - x j‖) - (nuclei.map fun n => n.1 / ‖x i - n.2‖).sum)

/-- The Coulomb repulsion of the nuclei, with each pair counted once. -/
noncomputable def nuclearRepulsion : List (ℝ × Space) → ℝ
  | [] => 0
  | n :: rest => (rest.map fun m => n.1 * m.1 / ‖n.2 - m.2‖).sum + nuclearRepulsion rest

/-- `N` electrons, `up` of them with spin up, among fixed nuclei. -/
noncomputable def molecule (N up : ℕ) (nuclei : List (ℝ × Space)) : Particles N where
  mass _ := 1
  potential x := coulomb nuclei x + nuclearRepulsion nuclei
  Allowed := Pauli up

/-- The same particles, with a further condition on their wave function. -/
def Particles.restrict {N : ℕ} (S : Particles N) (P : ((Fin N → Space) → ℝ) → Prop) : Particles N :=
  { S with Allowed := fun ψ => S.Allowed ψ ∧ P ψ }

/-- The same particles, with `V` added to their potential energy. -/
def Particles.perturb {N : ℕ} (S : Particles N) (V : (Fin N → Space) → ℝ) : Particles N :=
  { S with potential := fun x => S.potential x + V x }

/-- The energy levels, by the min-max principle. They are counted from 0, with multiplicity. -/
noncomputable def Particles.level {N : ℕ} (S : Particles N) (k : ℕ) : ℝ :=
  sInf {E | ∃ ψ : Fin (k + 1) → (Fin N → Space) → ℝ, ∀ c : Fin (k + 1) → ℝ, ∑ a, c a ^ 2 = 1 →
    S.IsState (∑ a, c a • ψ a) ∧ S.energy (∑ a, c a • ψ a) ≤ E}

noncomputable def mean {N : ℕ} (f ψ : (Fin N → Space) → ℝ) : ℝ :=
  ∫ x, f x * ψ x ^ 2

/-- The value of `A` in the ground state, or its least value if there are several: the lower limit of
`A ψ` as the energy of `ψ` tends to the lowest. -/
noncomputable def Particles.groundValue {N : ℕ} (S : Particles N) (A : ((Fin N → Space) → ℝ) → ℝ) : ℝ :=
  sSup {a | ∃ ε > 0, ∀ ψ, S.IsState ψ → S.energy ψ ≤ S.groundEnergy + ε → a ≤ A ψ}

/-- The ground state's mean of a singular function, given as the limit of `f a` as `a` falls to 0. -/
noncomputable def Particles.singularMean {N : ℕ} (S : Particles N)
    (f : ℝ → (Fin N → Space) → ℝ) : ℝ :=
  Filter.liminf (fun a => S.groundValue (mean (f a))) (nhdsWithin 0 (Set.Ioi 0))

/-- As `a` falls to 0, `spike a ‖y‖` tends to Dirac's delta function in three dimensions. -/
noncomputable def spike (a r : ℝ) : ℝ :=
  3 * a ^ 2 / (4 * Real.pi * Real.sqrt (r ^ 2 + a ^ 2) ^ 5)

/-- The sum of `g` over the electrons with spin up, less its sum over those with spin down. -/
noncomputable def spinSum {N : ℕ} (up : ℕ) (g : Space → ℝ) (x : Fin N → Space) : ℝ :=
  ∑ i : Fin N, if i.val < up then g (x i) else -g (x i)

noncomputable def nuclei : List (ℝ × Space) :=
  [(11, !₂[0, 0, -0.589]), (8, !₂[0, 0, 0.811])]

noncomputable def quantity : ℝ :=
  (molecule 8 5 nuclei).singularMean fun a => spinSum 5 fun y => spike a ‖y - !₂[0, 0, 0.811]‖

def Claim (bound : ℝ) : Prop :=
  bound ≤ quantity
```

No numerical facts are assumed, so `Facts` below is just `True`.

## Proof

Comments that start with `-->` or `/->` are Lean's own output: what is new in the first goal and its hypotheses before the next tactic, apart from very long entries. In them, … is a subterm that hasn't changed since that goal or hypothesis was last shown.

```lean
section
noncomputable section
set_option maxHeartbeats 1000000
open MeasureTheory Set Filter Real Topology

class CM {X : Type} [TopologicalSpace X] [MeasurableSpace X] (μ : Measure X) : Prop where
  fin : IsFiniteMeasure μ
  cp : ∃ K, IsCompact K ∧ ∀ᵐ x ∂μ, x ∈ K
section
variable {X : Type} [NormedAddCommGroup X] [MeasurableSpace X] [BorelSpace X] [ProperSpace X] {μ : Measure X} [h : CM μ]
lemma ci {f : X → ℝ} (hf : Continuous f := by fun_prop) : Integrable f μ := by
  obtain ⟨_, K, k, e⟩ := h
  --> fin✝ : IsFiniteMeasure μ;  K : Set X;  k : IsCompact K;  e : ∀ᵐ (x : X) ∂μ, x ∈ K
  rw [← Measure.restrict_eq_self_of_ae_mem e]
  --> ⊢ Integrable f (μ.restrict K)
  exact hf.continuousOn.integrableOn_compact k
lemma cpar {f : ℝ → X → ℝ} (hf : Continuous fun p : ℝ × X => f p.1 p.2 := by fun_prop) : Continuous fun r => ∫ x, f r x ∂μ := by
  obtain ⟨_, K, k, e⟩ := h
  --> fin✝ : IsFiniteMeasure μ;  K : Set X;  k : IsCompact K;  e : ∀ᵐ (x : X) ∂μ, x ∈ K
  rw [← Measure.restrict_eq_self_of_ae_mem e]
  --> ⊢ Continuous fun r => ∫ (x : X) in K, f r x ∂μ
  exact continuous_parametric_integral_of_continuous hf k
lemma dpar {f g : ℝ → X → ℝ} (d : ∀ r x, HasDerivAt (f · x) (g r x) r) (r : ℝ)
    (hf : ∀ r, Continuous fun x => f r x := by intro _; fun_prop) (hg : Continuous fun p : ℝ × X => g p.1 p.2 := by fun_prop) :
    HasDerivAt (fun r => ∫ x, f r x ∂μ) (∫ x, g r x ∂μ) r := by
  obtain ⟨K, k, e⟩ := h.cp
  --> K : Set X;  k : IsCompact K;  e : ∀ᵐ (x : X) ∂μ, x ∈ K
  obtain ⟨C, c⟩ := ((isCompact_closedBall r 1).prod k).exists_bound_of_continuousOn hg.continuousOn
  --> C : ℝ;  c : ∀ x ∈ Metric.closedBall r 1 ×ˢ K, ‖g x.1 x.2‖ ≤ C
  exact (hasDerivAt_integral_of_dominated_loc_of_deriv_le (F' := g) (bound := fun _ => C) (Metric.closedBall_mem_nhds r one_pos)
    (.of_forall fun r => (hf r).aestronglyMeasurable) (ci (hf r)) (hg.comp (Continuous.prodMk_right r)).aestronglyMeasurable
    (e.mono fun x hx s hs => c (s,x) ⟨hs,hx⟩) ci (.of_forall fun x s _ => d s x)).2
lemma cadd {f g : X → ℝ} (hf : Continuous f) (hg : Continuous g) : ∫ x, f x + g x ∂μ = ∫ x, f x ∂μ + ∫ x, g x ∂μ := integral_add ci ci
lemma csub {f g : X → ℝ} (hf : Continuous f) (hg : Continuous g) : ∫ x, f x - g x ∂μ = ∫ x, f x ∂μ - ∫ x, g x ∂μ := integral_sub ci ci
lemma cmono (μ : Measure X) [CM μ] (f g : X → ℝ) (l : ∀ x, f x ≤ g x) (hf : Continuous f := by fun_prop) (hg : Continuous g := by fun_prop) : ∫ x, f x ∂μ ≤ ∫ x, g x ∂μ := integral_mono ci ci l
end
macro "lin" l:(Lean.Parser.Tactic.location)? : tactic => `(tactic| simp (disch := fun_prop) only [cadd, csub, integral_const_mul, integral_const, probReal_univ, one_smul] $[$l]?)
instance (a b : ℝ) : CM (volume.restrict (Ioo a b)) := ⟨inferInstance, Icc a b, isCompact_Icc, (ae_restrict_mem measurableSet_Ioo).mono fun _ h => Ioo_subset_Icc_self h⟩
lemma ioo {a b : ℝ} (h : a ≤ b) (f : ℝ → ℝ) : ∫ x in Ioo a b, f x = ∫ x in a..b, f x := by
  rw [intervalIntegral.integral_of_le h, integral_Ioc_eq_integral_Ioo]
lemma ftc' {a b : ℝ} {F G : ℝ → ℝ} (f : ℝ → ℝ) (h : a ≤ b) (d : ∀ x ∈ Ioo a b, HasDerivAt F (G x) x) (l : ∀ x ∈ Ioo a b, G x ≤ f x) (c : ContinuousOn F (Icc a b))
    (hf : Continuous f := by fun_prop) : F b - F a ≤ ∫ x in Ioo a b, f x := by
  rw [ioo h]
  --> ⊢ F b - F a ≤ ∫ (x : ℝ) in a..b, f x
  exact intervalIntegral.sub_le_integral_of_hasDeriv_right_of_le h c (fun x hx => (d x hx).hasDerivWithinAt) hf.integrableOn_Icc l
lemma dcont {F G : ℝ → ℝ} (d : ∀ x, HasDerivAt F (G x) x) : Continuous F := continuous_iff_continuousAt.2 fun x => (d x).continuousAt
lemma ftc {a b : ℝ} {F G : ℝ → ℝ} (f : ℝ → ℝ) (h : a ≤ b) (d : ∀ x, HasDerivAt F (G x) x) (l : ∀ x ∈ Ioo a b, G x ≤ f x)
    (hf : Continuous f := by fun_prop) : F b - F a ≤ ∫ x in Ioo a b, f x := ftc' f h (fun x _ => d x) l (dcont d).continuousOn hf
lemma dsq {f : ℝ → ℝ} {d x : ℝ} (h : HasDerivAt f d x) : HasDerivAt (fun x => f x ^ 2) (2 * (f x * d)) x :=
  (h.fun_pow 2).congr_deriv (by simp; ring)
lemma pin {v c : ℝ → ℝ} {x a b : ℝ} (hv : HasDerivAt v a x) (hc : HasDerivAt c b x) (h : c x = 0 → v x = 0 ∧ b ≠ 0) : ContinuousAt (fun x => v x ^ 2 / c x) x := …  -- left out, as it's proved elsewhere
lemma ioo_add {a b c : ℝ} (h : a ≤ b) (k : b ≤ c) {f : ℝ → ℝ} (hf : Continuous f := by fun_prop) : (∫ x in Ioo a b, f x) + ∫ x in Ioo b c, f x = ∫ x in Ioo a c, f x := by
  rw [ioo h, ioo k, ioo (h.trans k), intervalIntegral.integral_add_adjacent_intervals] <;> exact hf.intervalIntegrable _ _
lemma leg {v w : ℝ → ℝ} (d : ∀ x, HasDerivAt v (w x) x) (hw : Continuous w) (z : v (π/2) = 0) :
    0 ≤ ∫ x in Ioo 0 π, sin x * (w x ^ 2 - 2 * v x ^ 2) := …  -- left out, as it's proved elsewhere
lemma dir {v w : ℝ → ℝ} (d : ∀ x, HasDerivAt v (w x) x) (hw : Continuous w) (a : ℝ) (z : v a = 0) (z' : v (a+π) = 0) :
    0 ≤ ∫ x in Ioo a (a+π), w x ^ 2 - v x ^ 2 := by
  have hv := dcont d
  --> hv : Continuous v
  have p := pi_pos
  --> p : 0 < π
  have e := fun x : ℝ => (hasDerivAt_id' x).sub_const a
  --> e : ∀ (x : ℝ), HasDerivAt (fun x => x - a) 1 x
  have n : ∀ x ∈ Ioo a (a+π), sin (x-a) ≠ 0 := fun x h => (sin_pos_of_pos_of_lt_pi (by grind) (by grind)).ne'
  have k := ftc' (fun x => w x ^ 2 - v x ^ 2) (by linarith) (fun x hx => (e x).cos.fun_mul ((dsq (d x)).fun_div (e x).sin (n x hx)))
    (fun x hx => by
      --> x : ℝ;  hx : x ∈ Ioo a (a + π)
      --> ⊢ -sin (x - a) * 1 * (v x ^ 2 / sin (x - a)) + cos (x - a) * ((2 * (v x * w x) * sin (x - a) - v x ^ 2 * (cos (x - a) * 1)) / sin (x - a) ^ 2) ≤ w x ^ 2 - v x ^ 2
      have := n x hx
      --> this : sin (x - a) ≠ 0
      rw [← sub_nonneg]
      --> ⊢ 0 ≤ w x ^ 2 - v x ^ 2 - (… + …)
      refine (sq_nonneg (w x - cos (x-a) * v x / sin (x-a))).trans_eq ?_
      --> ⊢ (w x - cos (x - a) * v x / sin (x - a)) ^ 2 = …
      field_simp; /-> ⊢ (w x * sin (x - a) - cos (x - a) * v x) ^ 2 = sin (x - a) ^ 2 * (w x ^ 2 - v x ^ 2) - v x * (-(v x * sin (x - a) ^ 2) + cos (x - a) * (w x * sin (x - a) * 2 - cos (x - a) * v x)) -/ ring)
    (fun x hx => ((e x).cos.continuousAt.mul (pin (d x) (e x).sin fun c => by
      --> x : ℝ;  hx : x ∈ Icc a (a + π);  c : sin (x - a) = 0  ⊢ v x = 0 ∧ cos (x - a) * 1 ≠ 0
      obtain h | h : x = a ∨ x = a+π := by have := n x; /-> this : x ∈ Ioo a (a + π) → sin (x - a) ≠ 0 -/ grind
      all_goals simp [h,z,z'])).continuousWithinAt)
  --> k : cos (a + π - a) * (v (a + π) ^ 2 / sin (a + π - a)) - cos (a - a) * (v a ^ 2 / sin (a - a)) ≤ ∫ (x : ℝ) in Ioo a (a + π), w x ^ 2 - v x ^ 2
  simpa using k
def cir : Measure ℝ := ENNReal.ofReal (2*π)⁻¹ • volume.restrict (Ioo (-π) π)
lemma icir (f : ℝ → ℝ) : ∫ x, f x ∂cir = (2*π)⁻¹ * ∫ x in -π..π, f x := by
  rw [cir, integral_smul_measure, ENNReal.toReal_ofReal (by positivity), ioo (by linarith [pi_pos])]; rfl
instance : IsProbabilityMeasure cir := ⟨by
  rw [cir, Measure.smul_apply, Measure.restrict_apply_univ, volume_Ioo, smul_eq_mul, ← ENNReal.ofReal_mul (by positivity), ENNReal.ofReal_eq_one]; field_simp; ring⟩
instance : CM cir := ⟨inferInstance, by
  --> ⊢ ∃ K, IsCompact K ∧ ∀ᵐ (x : ℝ) ∂cir, x ∈ K
  obtain ⟨K,k,h⟩ := CM.cp (μ := volume.restrict (Ioo (-π) π))
  --> K : Set ℝ;  k : IsCompact K;  h : ∀ᵐ (x : ℝ) ∂volume.restrict (Ioo (-π) π), x ∈ K
  exact ⟨K,k,Measure.ae_smul_measure h _⟩⟩
section
variable {X : Type} [NormedAddCommGroup X] [MeasurableSpace X] [BorelSpace X] [ProperSpace X] (μ : Measure X) [CM μ] [IsProbabilityMeasure μ]
lemma vsq {f : X → ℝ} (c : ℝ) (hf : Continuous f := by fun_prop) : ∫ x, (f x - c)^2 ∂μ = ∫ x, f x ^2 ∂μ - 2*c*∫ x, f x ∂μ + c^2 := by
  simp only [show ∀ x, (f x - c)^2 = f x^2 - 2*c*f x+c^2 from fun x => by ring]; lin
lemma vpsd (f g : X → ℝ) (a b c : ℝ) (h : ∀ x y, 0 ≤ a*x^2+b*(y*x)+c*y^2) (hf : Continuous f := by fun_prop) (hg : Continuous g := by fun_prop) :
    0 ≤ a*(∫ x, f x^2 ∂μ - (∫ x, f x ∂μ)^2) + b*(∫ x, g x*f x ∂μ - (∫ x, g x ∂μ)*∫ x, f x ∂μ) + c*(∫ x, g x^2 ∂μ - (∫ x, g x ∂μ)^2) := by
  set u := ∫ x, f x ∂μ
  --> ⊢ 0 ≤ a * (∫ (x : X), f x ^ 2 ∂μ - u ^ 2) + b * (∫ (x : X), g x * f x ∂μ - (∫ (x : X), g x ∂μ) * u) + …
  set v := ∫ x, g x ∂μ
  --> ⊢ 0 ≤ a * (∫ (x : X), f x ^ 2 ∂μ - u ^ 2) + b * (∫ (x : X), g x * f x ∂μ - v * u) + c * (∫ (x : X), g x ^ 2 ∂μ - v ^ 2)
  have := cmono μ (fun x => (2*a*u+b*v)*f x+(2*c*v+b*u)*g x) (fun x => a*f x^2+b*(g x*f x)+c*g x^2+(a*u^2+b*u*v+c*v^2)) fun x => by linarith [h (f x-u) (g x-v)]
  --> this : ∫ (x : X), (2 * a * u + b * v) * f x + (2 * c * v + b * u) * g x ∂μ ≤ ∫ (x : X), a * f x ^ 2 + b * (g x * f x) + c * g x ^ 2 + (a * u ^ 2 + b * u * v + c * v ^ 2) ∂μ
  lin at this
  --> this : (2 * a * u + b * v) * ∫ (a : X), f a ∂μ + (2 * c * v + b * u) * ∫ (a : X), g a ∂μ ≤ a * ∫ (a : X), f a ^ 2 ∂μ + b * ∫ (a : X), g a * f a ∂μ + c * ∫ (a : X), g a ^ 2 ∂μ + (a * u ^ 2 + b * u * v + c * v ^ 2)
  simp only [u,v] at *; linarith
end
lemma wirt {v w : ℝ → ℝ} (d : ∀ x, HasDerivAt v (w x) x) (hw : Continuous w) (pv : v.Periodic (2*π)) (pw : w.Periodic (2*π)) :
    ∫ x, v x^2 ∂cir - (∫ x, v x ∂cir)^2 ≤ ∫ x, w x^2 ∂cir := by
  have hv := dcont d
  --> hv : Continuous v
  have p := pi_pos
  --> p : 0 < π
  have q : ∀ a, v (a+π+π) = v a := fun a => by rw [← pv a]; congr 1; /-> a : ℝ  ⊢ a + π + π = a + 2 * π -/ ring
  obtain ⟨a,-,ha⟩ := intermediate_value_uIcc (a := 0) (b := 0+π) (f := fun x => v (x+π) - v x) (by fun_prop) (show 0 ∈ _ by simp only [q, mem_uIcc]; /-> ⊢ v (0 + π) - v 0 ≤ 0 ∧ 0 ≤ v 0 - v (0 + π) ∨ v 0 - v (0 + π) ≤ 0 ∧ 0 ≤ v (0 + π) - v 0 -/ grind)
  --> a : ℝ;  ha : (fun x => v (x + π) - v x) a = 0
  have e := fun x => (d x).sub_const (v a)
  --> e : ∀ (x : ℝ), HasDerivAt (fun x => v x - v a) (w x) x
  have h := add_nonneg (dir e hw a (by simp) ha) (dir e hw (a+π) ha (by simp [q]))
  --> h : 0 ≤ (∫ (x : ℝ) in Ioo a (a + π), w x ^ 2 - (v x - v a) ^ 2) + ∫ (x : ℝ) in Ioo (a + π) (a + π + π), w x ^ 2 - (v x - v a) ^ 2
  rw [ioo_add (by linarith) (by linarith), ioo (by linarith), add_assoc, ← two_mul,
    Function.Periodic.intervalIntegral_add_eq (fun x => by simp only [pv x, pw x]) a (-π), show -π+2*π = π by ring] at h
  --> h : 0 ≤ ∫ (x : ℝ) in -π..π, w x ^ 2 - (v x - v a) ^ 2
  have := mul_nonneg (show 0 ≤ (2*π)⁻¹ by positivity) h
  --> this : 0 ≤ (2 * π)⁻¹ * ∫ (x : ℝ) in -π..π, w x ^ 2 - (v x - v a) ^ 2
  rw [← icir, integral_sub ci ci, vsq cir _ hv] at this
  --> this : 0 ≤ ∫ (a : ℝ), w a ^ 2 ∂cir - (∫ (x : ℝ), v x ^ 2 ∂cir - 2 * v a * ∫ (x : ℝ), v x ∂cir + v a ^ 2)
  linarith [sq_nonneg (v a - ∫ x, v x ∂cir)]

def ee (k : Fin 3) : Space := EuclideanSpace.single k 1
def om (t p : ℝ) : Space := (sin t*cos p) • ee 0 + (sin t*sin p) • ee 1 + cos t • ee 2
@[fun_prop] lemma com : Continuous fun p : ℝ × ℝ => om p.1 p.2 := by unfold om; fun_prop
lemma nsq (y : Space) : ‖y‖^2 = y 0^2+y 1^2+y 2^2 := by simp [EuclideanSpace.norm_sq_eq, Fin.sum_univ_three]
lemma nom (t p) : ‖om t p‖ = 1 := by
  rw [← sq_eq_sq₀ (norm_nonneg _) zero_le_one, nsq]; simp [om, ee, mul_pow, sin_sq]; ring
def lat : Measure ℝ := (volume.restrict (Ioo 0 π)).withDensity fun t => ENNReal.ofReal (sin t/2)
lemma ilat (f : ℝ → ℝ) : ∫ x, f x ∂lat = 2⁻¹ * ∫ x in Ioo 0 π, sin x*f x := by
  rw [lat, integral_withDensity_eq_integral_toReal_smul (by fun_prop) (by simp), ← integral_const_mul]
  --> ⊢ ∫ (x : ℝ) in Ioo 0 π, (ENNReal.ofReal (sin x / 2)).toReal • f x ∂volume = ∫ (a : ℝ) in Ioo 0 π, 2⁻¹ * (sin a * f a)
  refine setIntegral_congr_fun measurableSet_Ioo fun x h => ?_
  --> x : ℝ;  h : x ∈ Ioo 0 π  ⊢ (ENNReal.ofReal (sin x / 2)).toReal • f x = 2⁻¹ * (sin x * f x)
  have := sin_pos_of_mem_Ioo h
  --> this : 0 < sin x
  rw [ENNReal.toReal_ofReal (by positivity), smul_eq_mul]; /-> ⊢ sin x / 2 * f x = 2⁻¹ * (sin x * f x) -/ ring
instance : IsProbabilityMeasure lat := isProbabilityMeasure_iff_real.2 (by
  have := ilat fun _ => 1
  rw [ioo pi_pos.le] at this; norm_num at this; exact this)
def sg : Measure Space := (lat.prod cir).map fun p => om p.1 p.2
instance : IsProbabilityMeasure sg := Measure.isProbabilityMeasure_map com.aemeasurable
lemma sg1 : ∀ᵐ w ∂sg, ‖w‖ = 1 := (ae_map_iff com.aemeasurable (measurableSet_eq_fun (by fun_prop) (by fun_prop))).2 (.of_forall fun _ => nom _ _)
instance : CM sg := ⟨inferInstance, _, isCompact_sphere 0 1, by simpa using sg1⟩
lemma isg {f : Space → ℝ} (hf : Continuous f := by fun_prop) : ∫ w, f w ∂sg = 2⁻¹ * ∫ t in Ioo 0 π, sin t * ∫ p, f (om t p) ∂cir := by
  have : Integrable f sg := ci
  rw [sg, integral_map com.aemeasurable hf.aestronglyMeasurable, integral_prod, ilat]
  --> ⊢ Integrable (fun x => f (om x.1 x.2)) (lat.prod cir)
  exact this.comp_measurable com.measurable
lemma mo1 : ∫ w, w 2 ∂sg = 0 := by
  rw [isg, ioo pi_pos.le]; /-> ⊢ 2⁻¹ * ∫ (x : ℝ) in 0..π, sin x * ∫ (p : ℝ), (om x p).ofLp 2 ∂cir = 0 -/ simp [om, ee, integral_sin_mul_cos₁]
lemma mo2 : ∫ w, w 2^2 ∂sg = 1/3 := by
  rw [isg, ioo pi_pos.le]; simp [om, ee]; /-> ⊢ 2⁻¹ * ((1 - (-1) ^ 3) / 3) = 3⁻¹ -/ norm_num
lemma poin {f : Space → ℝ} {F : Space → Space →L[ℝ] ℝ} (d : ∀ x, HasFDerivAt f (F x) x) (hF : Continuous F) :
    2*(∫ w, f w^2 ∂sg - (∫ w, f w ∂sg)^2) ≤ ∫ w, (∑ k, F w (ee k)^2) - F w w^2 ∂sg := by
  have hf : Continuous f := continuous_iff_continuousAt.2 fun x => (d x).continuousAt
  let A := fun t p => F (om t p) ((cos t*cos p) • ee 0 + (cos t*sin p) • ee 1 + (-sin t) • ee 2)
  let B := fun t p => F (om t p) ((-sin p) • ee 0 + cos p • ee 1)
  have cA : Continuous fun p : ℝ × ℝ => A p.1 p.2 := by unfold A; /-> ⊢ Continuous fun p => (F (om p.1 p.2)) ((cos p.1 * cos p.2) • ee 0 + (cos p.1 * sin p.2) • ee 1 + -sin p.1 • ee 2) -/ fun_prop
  have cB : Continuous fun p : ℝ × ℝ => B p.1 p.2 := by unfold B; /-> ⊢ Continuous fun p => (F (om p.1 p.2)) (-sin p.2 • ee 0 + cos p.2 • ee 1) -/ fun_prop
  have dA : ∀ t p, HasDerivAt (fun t => f (om t p)) (A t p) t := fun t p => (d _).comp_hasDerivAt t
    (((((hasDerivAt_sin t).mul_const _).smul_const _).fun_add (((hasDerivAt_sin t).mul_const _).smul_const _)).fun_add ((hasDerivAt_cos t).smul_const _))
  have dB : ∀ t p, HasDerivAt (fun p => f (om t p)) (sin t*B t p) p := fun t p => ((d (om t p)).comp_hasDerivAt p
    (((((hasDerivAt_cos p).const_mul (sin t)).smul_const (ee 0)).fun_add (((hasDerivAt_sin p).const_mul (sin t)).smul_const (ee 1))).add_const (cos t • ee 2))).congr_deriv (by simp [B]; /-> t p : ℝ  ⊢ -(sin t * sin p * (F (om t p)) (ee 0)) + sin t * cos p * (F (om t p)) (ee 1) = sin t * (-(sin p * (F (om t p)) (ee 0)) + cos p * (F (om t p)) (ee 1)) -/ ring)
  have e : ∀ t p, (∑ k, F (om t p) (ee k)^2) - F (om t p) (om t p)^2 = A t p^2+B t p^2 := fun t p => by
    --> t p : ℝ  ⊢ ∑ k, (F (om t p)) (ee k) ^ 2 - (F (om t p)) (om t p) ^ 2 = A t p ^ 2 + B t p ^ 2
    simp only [A,B]; generalize F (om t p) = l
    --> l : Space →L[ℝ] ℝ
    --> ⊢ ∑ k, l (ee k) ^ 2 - l (om t p) ^ 2 = l ((cos t * cos p) • ee 0 + (cos t * sin p) • ee 1 + -sin t • ee 2) ^ 2 + l (-sin p • ee 0 + cos p • ee 1) ^ 2
    simp only [om, map_add, map_smul, smul_eq_mul, Fin.sum_univ_three]
    --> ⊢ l (ee 0) ^ 2 + l (ee 1) ^ 2 + l (ee 2) ^ 2 - (sin t * cos p * l (ee 0) + sin t * sin p * l (ee 1) + cos t * l (ee 2)) ^ 2 = (cos t * cos p * l (ee 0) + cos t * sin p * l (ee 1) + -sin t * l (ee 2)) ^ 2 + (-sin p * l (ee 0) + cos p * l (ee 1)) ^ 2
    have := sin_sq t; have := sin_sq p; /-> this✝ : sin t ^ 2 = 1 - cos t ^ 2;  this : sin p ^ 2 = 1 - cos p ^ 2 -/ grind
  have W := fun t => wirt (dB t) (by fun_prop) (fun x => by simp [om]) (fun x => by simp [B,om])
  --> W : ∀ (t : ℝ), ∫ (x : ℝ), f (om t x) ^ 2 ∂cir - (∫ (x : ℝ), f (om t x) ∂cir) ^ 2 ≤ ∫ (x : ℝ), (sin t * B t x) ^ 2 ∂cir
  simp only [mul_pow, integral_const_mul] at W
  --> W : ∀ (t : ℝ), … ≤ sin t ^ 2 * ∫ (a : ℝ), B t a ^ 2 ∂cir
  clear_value A B
  have dm := fun t => dpar (μ := cir) dA t
  --> dm : ∀ (t : ℝ), HasDerivAt (fun r => ∫ (x : ℝ), f (om r x) ∂cir) (∫ (x : ℝ), A t x ∂cir) t
  have dn := fun t => dpar (μ := cir) (fun t p => dsq (dA t p)) t
  --> dn : ∀ (t : ℝ), HasDerivAt (fun r => ∫ (x : ℝ), f (om r x) ^ 2 ∂cir) (∫ (x : ℝ), 2 * (f (om t x) * A t x) ∂cir) t
  have c1 := dcont dm
  --> c1 : Continuous fun r => ∫ (x : ℝ), f (om r x) ∂cir
  have c2 := dcont dn
  --> c2 : Continuous fun r => ∫ (x : ℝ), f (om r x) ^ 2 ∂cir
  have c3 := cpar (μ := cir) (f := A)
  --> c3 : Continuous fun r => ∫ (x : ℝ), A r x ∂cir
  have c4 := cpar (μ := cir) (f := fun t p => A t p^2)
  --> c4 : Continuous fun r => ∫ (x : ℝ), A r x ^ 2 ∂cir
  have c5 := cpar (μ := cir) (f := fun t p => B t p^2)
  --> c5 : Continuous fun r => ∫ (x : ℝ), B r x ^ 2 ∂cir
  let c := ∫ p, f (om (π/2) p) ∂cir
  have L := leg (fun t => (dm t).sub_const c) c3 (sub_self _)
  --> L : 0 ≤ ∫ (x : ℝ) in Ioo 0 π, sin x * ((∫ (x_1 : ℝ), A x x_1 ∂cir) ^ 2 - 2 * (∫ (x_1 : ℝ), f (om x x_1) ∂cir - c) ^ 2)
  clear_value c
  have M := ftc (fun t => sin t * (∫ p, A t p^2 ∂cir + ∫ p, B t p^2 ∂cir) - 2*(sin t*(∫ p, f (om t p)^2 ∂cir - 2*c*∫ p, f (om t p) ∂cir + c^2))
      - sin t*((∫ p, A t p ∂cir)^2-2*(∫ p, f (om t p) ∂cir - c)^2)) pi_pos.le
    (fun t => (hasDerivAt_cos t).fun_mul ((dn t).fun_sub (dsq (dm t)))) (fun t ht => by
      --> t : ℝ;  ht : t ∈ Ioo 0 π  ⊢ (long)
      have := vpsd cir (A t) (fun p => f (om t p)) (sin t^2) (-2*sin t*cos t) (cos t^2) fun x y => by linarith [sq_nonneg (sin t*x-cos t*y)]
      --> this : 0 ≤ sin t ^ 2 * (∫ (x : ℝ), A t x ^ 2 ∂cir - (∫ (x : ℝ), A t x ∂cir) ^ 2) + -2 * sin t * cos t * (∫ (x : ℝ), f (om t x) * A t x ∂cir - (∫ (x : ℝ), f (om t x) ∂cir) * ∫ (x : ℝ), A t x ∂cir) + cos t ^ 2 * (∫ (x : ℝ), f (om t x) ^ 2 ∂cir - (∫ (x : ℝ), f (om t x) ∂cir) ^ 2)
      --> ⊢ (long)
      rw [cos_sq'] at this
      --> this : 0 ≤ … + (1 - sin t ^ 2) * …  ⊢ (long)
      rw [integral_const_mul]
      apply le_of_mul_le_mul_left _ (sin_pos_of_mem_Ioo ht)
      linarith [W t])
  --> M : cos π * (∫ (x : ℝ), f (om π x) ^ 2 ∂cir - (∫ (x : ℝ), f (om π x) ∂cir) ^ 2) - cos 0 * (∫ (x : ℝ), f (om 0 x) ^ 2 ∂cir - (∫ (x : ℝ), f (om 0 x) ∂cir) ^ 2) ≤ ∫ (x : ℝ) in Ioo 0 π, sin x * (∫ (p : ℝ), A x p ^ 2 ∂cir + ∫ (p : ℝ), B x p ^ 2 ∂cir) - 2 * (sin x * (∫ (p : ℝ), f (om x p) ^ 2 ∂cir - 2 * c * ∫ (p : ℝ), f (om x p) ∂cir + c ^ 2)) - sin x * ((∫ (p : ℝ), A x p ∂cir) ^ 2 - 2 * (∫ (p : ℝ), f (om x p) ∂cir - c) ^ 2)
  rw [integral_sub ci ci, integral_sub ci ci, integral_const_mul] at M
  --> M : … ≤ ((∫ (a : ℝ) in Ioo 0 π, sin a * (∫ (p : ℝ), A a p ^ 2 ∂cir + ∫ (p : ℝ), B a p ^ 2 ∂cir)) - 2 * ∫ (a : ℝ) in Ioo 0 π, sin a * (∫ (p : ℝ), f (om a p) ^ 2 ∂cir - 2 * c * ∫ (p : ℝ), f (om a p) ∂cir + c ^ 2)) - ∫ (a : ℝ) in Ioo 0 π, sin a * ((∫ (p : ℝ), A a p ∂cir) ^ 2 - 2 * (∫ (p : ℝ), f (om a p) ∂cir - c) ^ 2)
  simp only [show ∀ p, om π p = -ee 2 by simp [om], show ∀ p, om 0 p = ee 2 by simp [om], integral_const, probReal_univ, one_smul] at M
  --> M : cos π * (f (-ee 2) ^ 2 - f (-ee 2) ^ 2) - cos 0 * (f (ee 2) ^ 2 - f (ee 2) ^ 2) ≤ …
  have V := vsq sg c hf
  --> V : ∫ (x : Space), (f x - c) ^ 2 ∂sg = ∫ (x : Space), f x ^ 2 ∂sg - 2 * c * ∫ (x : Space), f x ∂sg + c ^ 2
  rw [isg] at V
  --> V : 2⁻¹ * ∫ (t : ℝ) in Ioo 0 π, sin t * ∫ (p : ℝ), (f (om t p) - c) ^ 2 ∂cir = …
  conv_rhs => rw [isg]
  --> ⊢ … ≤ 2⁻¹ * ∫ (t : ℝ) in Ioo 0 π, sin t * ∫ (p : ℝ), ∑ k, (F (om t p)) (ee k) ^ 2 - (F (om t p)) (om t p) ^ 2 ∂cir
  simp (disch := fun_prop) only [e, cadd]
  --> ⊢ … ≤ 2⁻¹ * ∫ (t : ℝ) in Ioo 0 π, sin t * (∫ (x : ℝ), A t x ^ 2 ∂cir + ∫ (x : ℝ), B t x ^ 2 ∂cir)
  simp only [fun t => vsq cir (f := fun p => f (om t p)) c] at V
  --> V : 2⁻¹ * ∫ (t : ℝ) in Ioo 0 π, sin t * (∫ (x : ℝ), f (om t x) ^ 2 ∂cir - 2 * c * ∫ (x : ℝ), f (om t x) ∂cir + c ^ 2) = …
  linarith [sq_nonneg (c - ∫ w, f w ∂sg)]

lemma pol (f : ℝ × ℝ → ENNReal) (hf : Measurable f) : ∫⁻ p, f p = ∫⁻ r in Ioi 0, ∫⁻ t in Ioo (-π) π, .ofReal r * f (r*cos t, r*sin t) := …  -- left out, as it's much like another proof
lemma lsph (f : Space → ENNReal) (hf : Measurable f) : ∫⁻ y, f y = ∫⁻ r in Ioi 0, .ofReal (4*π*r^2) * ∫⁻ w, f (r • w) ∂sg := by
  have m : MeasurePreserving (fun p : ℝ × ℝ × ℝ => p.2.1 • ee 0 + p.2.2 • ee 1 + p.1 • ee 2) := by
    have := (PiLp.volume_preserving_toLp (Fin 3)).comp ((volume_preserving_piFinSuccAbove (fun _ : Fin 3 => ℝ) 2).symm.comp ((MeasurePreserving.id volume).prod (volume_preserving_finTwoArrow ℝ).symm))
    --> this : MeasurePreserving (WithLp.toLp 2 ∘ ⇑(MeasurableEquiv.piFinSuccAbove (fun x => ℝ) 2).symm ∘ Prod.map id ⇑MeasurableEquiv.finTwoArrow.symm) (volume.prod volume) volume
    convert! this using 1
    --> ⊢ … = WithLp.toLp 2 ∘ ⇑(MeasurableEquiv.piFinSuccAbove (fun x => ℝ) 2).symm ∘ Prod.map id ⇑MeasurableEquiv.finTwoArrow.symm
    ext p k; /-> p : ℝ × ℝ × ℝ;  k : Fin 3  ⊢ (p.2.1 • ee 0 + p.2.2 • ee 1 + p.1 • ee 2).ofLp k = ((WithLp.toLp 2 ∘ …) p).ofLp k -/ fin_cases k <;> simp [ee] <;> rfl
  let g : ℝ × ℝ → ENNReal := fun p => ∫⁻ t in Ioo (-π) π, .ofReal p.2 * f ((p.2*cos t) • ee 0 + (p.2*sin t) • ee 1 + p.1 • ee 2)
  have hg : Measurable g := by apply Measurable.lintegral_prod_right; unfold Function.uncurry; /-> ⊢ Measurable fun a => (fun x y => ENNReal.ofReal x.2 * f ((x.2 * cos y) • ee 0 + (x.2 * sin y) • ee 1 + x.1 • ee 2)) a.1 a.2 -/ fun_prop
  have z : ∀ a b, b ≤ 0 → g (a,b) = 0 := fun a b h => by simp [g, ENNReal.ofReal_of_nonpos h]
  trans ∫⁻ p, g p
  --> ⊢ ∫⁻ (y : Space), f y = ∫⁻ (p : ℝ × ℝ), g p
  · rw [← m.lintegral_comp hf, Measure.volume_eq_prod ℝ ℝ, Measure.volume_eq_prod, lintegral_prod _ (by fun_prop), lintegral_prod _ hg.aemeasurable]
    --> ⊢ ∫⁻ (x : ℝ) (y : ℝ × ℝ), f ((x, y).2.1 • ee 0 + (x, y).2.2 • ee 1 + (x, y).1 • ee 2) = ∫⁻ (x : ℝ), ∫⁻ (y : ℝ), g (x, y) ∂volume ∂volume
    congr 1; ext a
    --> a : ℝ
    --> ⊢ ∫⁻ (y : ℝ × ℝ), f ((a, y).2.1 • ee 0 + (a, y).2.2 • ee 1 + (a, y).1 • ee 2) = ∫⁻ (y : ℝ), g (a, y) ∂volume
    rw [pol _ (by fun_prop)]
    --> ⊢ ∫⁻ (r : ℝ) in Ioi 0, ∫⁻ (t : ℝ) in Ioo (-π) π, ENNReal.ofReal r * f ((a, r * cos t, r * sin t).2.1 • ee 0 + (a, r * cos t, r * sin t).2.2 • ee 1 + (a, r * cos t, r * sin t).1 • ee 2) = ∫⁻ (y : ℝ), g (a, y) ∂volume
    exact setLIntegral_eq_of_support_subset (f := fun b => g (a,b)) fun b h => not_le.1 fun k => h (z a b k)
  --> ⊢ ∫⁻ (p : ℝ × ℝ), g p = ∫⁻ (r : ℝ) in Ioi 0, ENNReal.ofReal (4 * π * r ^ 2) * ∫⁻ (w : Space), f (r • w) ∂sg
  rw [pol g hg]
  --> ⊢ ∫⁻ (r : ℝ) in Ioi 0, ∫⁻ (t : ℝ) in Ioo (-π) π, ENNReal.ofReal r * g (r * cos t, r * sin t) = …
  refine setLIntegral_congr_fun measurableSet_Ioi fun r (hr : 0 < r) => ?_
  --> r : ℝ;  hr : 0 < r
  --> ⊢ ∫⁻ (t : ℝ) in Ioo (-π) π, ENNReal.ofReal r * g (r * cos t, r * sin t) = ENNReal.ofReal (4 * π * r ^ 2) * ∫⁻ (w : Space), f (r • w) ∂sg
  rw [sg, lintegral_map (by fun_prop) com.measurable, lintegral_prod _ (by unfold om; fun_prop), lat, lintegral_withDensity_eq_lintegral_mul_non_measurable _ (by fun_prop) (by simp),
    ← lintegral_const_mul' _ _ ENNReal.ofReal_ne_top, ← lintegral_indicator measurableSet_Ioo, ← lintegral_indicator measurableSet_Ioo]
  --> ⊢ ∫⁻ (a : ℝ), (Ioo (-π) π).indicator (fun t => …) a = ∫⁻ (a : ℝ), (Ioo 0 π).indicator (fun a => ENNReal.ofReal (4 * π * r ^ 2) * ((fun t => ENNReal.ofReal (sin t / 2)) * fun x => ∫⁻ (y : ℝ), f (r • om (x, y).1 (x, y).2) ∂cir) a) a ∂volume
  congr 1; ext t
  --> t : ℝ  ⊢ (Ioo (-π) π).indicator … t = (Ioo 0 π).indicator … t
  by_cases h : t ∈ Ioo 0 π
  --> h : t ∈ Ioo 0 π
  · have := sin_pos_of_mem_Ioo h
    --> this : 0 < sin t
    rw [indicator_of_mem h, indicator_of_mem (by grind)]
    --> ⊢ … = ENNReal.ofReal (4 * π * r ^ 2) * … t
    simp only [g, cir, Pi.mul_apply, lintegral_smul_measure, om, smul_add, smul_smul, smul_eq_mul, lintegral_const_mul' _ _ ENNReal.ofReal_ne_top, ← mul_assoc]
    --> ⊢ ENNReal.ofReal r * ENNReal.ofReal (r * sin t) * ∫⁻ (a : ℝ) in Ioo (-π) π, f ((r * sin t * cos a) • ee 0 + (r * sin t * sin a) • ee 1 + (r * cos t) • ee 2) = ENNReal.ofReal (4 * π * r ^ 2) * ENNReal.ofReal (sin t / 2) * ENNReal.ofReal (2 * π)⁻¹ * ∫⁻ (y : ℝ) in Ioo (-π) π, f ((r * sin t * cos y) • ee 0 + (r * sin t * sin y) • ee 1 + (r * cos t) • ee 2) ∂volume
    congr 1
    --> ⊢ ENNReal.ofReal r * ENNReal.ofReal (r * sin t) = ENNReal.ofReal (4 * π * r ^ 2) * ENNReal.ofReal (sin t / 2) * ENNReal.ofReal (2 * π)⁻¹
    simp (disch := positivity) only [← ENNReal.ofReal_mul]
    --> ⊢ ENNReal.ofReal (r * (r * sin t)) = ENNReal.ofReal (4 * π * r ^ 2 * (sin t / 2) * (2 * π)⁻¹)
    congr 1; field_simp; /-> ⊢ 2 ^ 2 = 4 -/ ring
  --> h : t ∉ Ioo 0 π
  · rw [indicator_of_notMem h, indicator_apply_eq_zero]
    --> ⊢ t ∈ Ioo (-π) π → ENNReal.ofReal r * g (r * cos t, r * sin t) = 0
    intro k
    --> k : t ∈ Ioo (-π) π
    rw [z _ _ (mul_nonpos_of_nonneg_of_nonpos hr.le (sin_nonpos_of_nonpos_of_neg_pi_le (by grind) k.1.le)), mul_zero]
lemma sph (c : Space) (L : ℝ) (f : Space → ℝ) (F : ℝ → Space → ℝ) (hf : Measurable f) (hF : Continuous fun p : ℝ × Space => F p.1 p.2)
    (e : ∀ r w, 0 < r → ‖w‖ = 1 → ‖r • w‖ = r → r^2*f (c+r • w) = if r < L then F r w else 0) :
    Integrable f ∧ ∫ y, f y = 4*π*∫ r in Ioo 0 L, ∫ w, F r w ∂sg := by
  let ν := (volume.restrict (Ioi (0:ℝ))).prod sg
  have m : (volume : Measure Space) = (ν.withDensity fun p => .ofReal (4*π*p.1^2)).map fun p => c+p.1 • p.2 := by
    refine Measure.ext_of_lintegral _ fun g hg => ?_
    --> g : Space → ENNReal;  hg : Measurable g  ⊢ ∫⁻ (a : Space), g a = ∫⁻ (a : Space), g a ∂…
    rw [lintegral_map hg (by fun_prop), lintegral_withDensity_eq_lintegral_mul _ (by fun_prop) (by fun_prop), lintegral_prod _ (by fun_prop), ← lintegral_add_left_eq_self g c, lsph _ (by fun_prop)]
    --> ⊢ ∫⁻ (r : ℝ) in Ioi 0, ENNReal.ofReal (4 * π * r ^ 2) * ∫⁻ (w : Space), g (c + r • w) ∂sg = ∫⁻ (x : ℝ) in Ioi 0, ∫⁻ (y : Space), ((fun p => ENNReal.ofReal (4 * π * p.1 ^ 2)) * fun a => g (c + a.1 • a.2)) (x, y) ∂sg
    simp only [Pi.mul_apply, lintegral_const_mul' _ _ ENNReal.ofReal_ne_top]
  have a : (fun p : ℝ × Space => (ENNReal.ofReal (4*π*p.1^2)).toReal • f (c+p.1 • p.2)) =ᵐ[ν] (Iio L ×ˢ univ).indicator fun p => 4*π*F p.1 p.2 := by
    filter_upwards [Measure.quasiMeasurePreserving_fst.ae (ae_restrict_mem (μ := volume) (measurableSet_Ioi (a := (0:ℝ)))), Measure.quasiMeasurePreserving_snd.ae sg1] with p h k
    --> p : ℝ × Space;  h : p.1 ∈ Ioi 0;  k : ‖p.2‖ = 1
    --> ⊢ … = (Iio L ×ˢ univ).indicator (fun p => 4 * π * F p.1 p.2) p
    rw [ENNReal.toReal_ofReal (by positivity), smul_eq_mul, mul_assoc, e _ _ h k (by simp [norm_smul, k, (mem_Ioi.1 h).le])]
    --> ⊢ (4 * π * if p.1 < L then F p.1 p.2 else 0) = (Iio L ×ˢ univ).indicator (fun p => 4 * π * F p.1 p.2) p
    simp [indicator]
  have r : ν.restrict (Iio L ×ˢ univ) = (volume.restrict (Ioo 0 L)).prod sg := by
    rw [← Measure.prod_restrict]; /-> ⊢ ((volume.restrict (Ioi 0)).restrict (Iio L)).prod (sg.restrict univ) = (volume.restrict (Ioo 0 L)).prod sg -/ simp [Iio_inter_Ioi]
  have : CM ((volume.restrict (Ioo 0 L)).prod sg) := ⟨inferInstance, by
    --> ⊢ ∃ K, IsCompact K ∧ ∀ᵐ (x : ℝ × Space) ∂(volume.restrict (Ioo 0 L)).prod sg, x ∈ K
    obtain ⟨K,k,h⟩ := CM.cp (μ := volume.restrict (Ioo 0 L))
    --> K : Set ℝ;  k : IsCompact K;  h : ∀ᵐ (x : ℝ) ∂volume.restrict (Ioo 0 L), x ∈ K
    obtain ⟨K',k',h'⟩ := CM.cp (μ := sg)
    --> K' : Set Space;  k' : IsCompact K';  h' : ∀ᵐ (x : Space) ∂sg, x ∈ K'
    exact ⟨_, k.prod k', (Measure.quasiMeasurePreserving_fst.ae h).and (Measure.quasiMeasurePreserving_snd.ae h')⟩⟩
  have s : MeasurableSet (Iio L ×ˢ (univ : Set Space)) := measurableSet_Iio.prod .univ
  rw [m]; constructor
  --> ⊢ Integrable f (Measure.map (fun p => c + p.1 • p.2) (ν.withDensity fun p => ENNReal.ofReal (4 * π * p.1 ^ 2)))
  · rw [integrable_map_measure hf.aestronglyMeasurable (by fun_prop), integrable_withDensity_iff_integrable_smul' (by fun_prop) (.of_forall fun _ => ENNReal.ofReal_lt_top)]
    --> ⊢ Integrable (fun x => (ENNReal.ofReal (4 * π * x.1 ^ 2)).toReal • (f ∘ fun p => c + p.1 • p.2) x) ν
    refine Integrable.congr ?_ a.symm
    --> ⊢ Integrable ((Iio L ×ˢ univ).indicator fun p => 4 * π * F p.1 p.2) ν
    rw [integrable_indicator_iff s, IntegrableOn, r]; /-> ⊢ Integrable (fun p => 4 * π * F p.1 p.2) ((volume.restrict (Ioo 0 L)).prod sg) -/ exact ci
  --> ⊢ ∫ (y : Space), f y ∂Measure.map (fun p => c + p.1 • p.2) (ν.withDensity fun p => ENNReal.ofReal (4 * π * p.1 ^ 2)) = …
  · rw [integral_map (by fun_prop) hf.aestronglyMeasurable, integral_withDensity_eq_integral_toReal_smul (by fun_prop) (.of_forall fun _ => ENNReal.ofReal_lt_top), integral_congr_ae a, integral_indicator s, r, integral_const_mul, integral_prod _ ci]

structure Test {X : Type} [NormedAddCommGroup X] [NormedSpace ℝ X] (f : X → ℝ) : Prop where
  s : ContDiff ℝ (⊤ : ℕ∞) f
  k : HasCompactSupport f
section
variable {X : Type} [NormedAddCommGroup X] [NormedSpace ℝ X] {f : X → ℝ} (h : Test f)
include h
lemma Test.c : Continuous f := h.s.continuous
lemma Test.d (x) : HasFDerivAt f (fderiv ℝ f x) x := (h.s.differentiable (by simp) x).hasFDerivAt
lemma Test.c' : Continuous (fderiv ℝ f) := h.s.continuous_fderiv (by simp)
lemma Test.ray (c w : X) (r : ℝ) : HasDerivAt (fun r => f (c+r • w)) (fderiv ℝ f (c+r • w) w) r :=
  ((h.d _).comp_hasDerivAt r (((hasDerivAt_id' r).smul_const w).const_add c)).congr_deriv (by simp)
lemma Test.int [MeasurableSpace X] [BorelSpace X] {μ : Measure X} [IsFiniteMeasureOnCompacts μ] {g : X → ℝ} (c : Continuous g) (z : ∀ x, f x = 0 → fderiv ℝ f x = 0 → g x = 0) : Integrable g μ :=
  c.integrable_of_hasCompactSupport (.intro h.k fun x hx => z x (image_eq_zero_of_notMem_tsupport hx) (fderiv_of_notMem_tsupport _ hx))
end
lemma lap (l : Space →L[ℝ] ℝ) (w : Space) : l w = w 0*l (ee 0)+w 1*l (ee 1)+w 2*l (ee 2) := by
  have : w = w 0 • ee 0+w 1 • ee 1+w 2 • ee 2 := by ext k; fin_cases k <;> simp [ee]
  simpa using congrArg l this
lemma hardy3 {f : Space → ℝ} (h : Test f) (c : Space) : Integrable (fun y => f y^2/‖y-c‖^2) ∧ ∫ y, f y^2/‖y-c‖^2 ≤ 4*∫ y, ∑ k, fderiv ℝ f y (ee k)^2 := by
  have := h.c; have := h.c'
  --> this✝ : Continuous f;  this : Continuous (fderiv ℝ f)
  obtain ⟨L,l,s⟩ := h.k.isCompact.isBounded.subset_ball_lt 0 c
  --> L : ℝ;  l : 0 < L;  s : tsupport f ⊆ Metric.ball c L
  have z : ∀ y, ¬ ‖y‖ < L → c+y ∉ tsupport f := fun y a b => a (by simpa using s b)
  obtain ⟨i,a⟩ := sph c L (fun y => f y^2/‖y-c‖^2) (fun r w => f (c+r • w)^2) (by fun_prop) (by fun_prop) fun r w p _ n => by
    --> r : ℝ;  w : Space;  p : 0 < r;  x✝ : ‖w‖ = 1;  n : ‖r • w‖ = r
    --> ⊢ r ^ 2 * (f (c + r • w) ^ 2 / ‖c + r • w - c‖ ^ 2) = if r < L then f (c + r • w) ^ 2 else 0
    split_ifs with q
    --> q : r < L  ⊢ r ^ 2 * (f (c + r • w) ^ 2 / ‖c + r • w - c‖ ^ 2) = f (c + r • w) ^ 2
    · simp [n]; /-> ⊢ r ^ 2 * (f (c + r • w) ^ 2 / r ^ 2) = f (c + r • w) ^ 2 -/ field_simp
    --> q : ¬r < L  ⊢ r ^ 2 * (f (c + r • w) ^ 2 / ‖c + r • w - c‖ ^ 2) = 0
    · simp [image_eq_zero_of_notMem_tsupport (z (r • w) (by rwa [n]))]
  --> i : Integrable (fun y => f y ^ 2 / ‖y - c‖ ^ 2) volume
  --> a : ∫ (y : Space), f y ^ 2 / ‖y - c‖ ^ 2 = 4 * π * ∫ (r : ℝ) in Ioo 0 L, ∫ (w : Space), f (c + r • w) ^ 2 ∂sg
  obtain ⟨-,b⟩ := sph c L (fun y => ∑ k, fderiv ℝ f y (ee k)^2) (fun r w => r^2*∑ k, fderiv ℝ f (c+r • w) (ee k)^2) (by apply Continuous.measurable; fun_prop) (by fun_prop) fun r w p _ n => by
    --> r : ℝ;  w : Space;  p : 0 < r;  x✝ : ‖w‖ = 1;  n : ‖r • w‖ = r
    --> ⊢ r ^ 2 * ∑ k, (fderiv ℝ f (c + r • w)) (ee k) ^ 2 = if r < L then r ^ 2 * ∑ k, (fderiv ℝ f (c + r • w)) (ee k) ^ 2 else 0
    split_ifs with q
    --> q : r < L
    --> ⊢ r ^ 2 * ∑ k, (fderiv ℝ f (c + r • w)) (ee k) ^ 2 = r ^ 2 * ∑ k, (fderiv ℝ f (c + r • w)) (ee k) ^ 2
    · rfl
    --> q : ¬r < L  ⊢ r ^ 2 * ∑ k, (fderiv ℝ f (c + r • w)) (ee k) ^ 2 = 0
    · simp [fderiv_of_notMem_tsupport _ (z (r • w) (by rwa [n]))]
  --> b : ∫ (y : Space), ∑ k, (fderiv ℝ f y) (ee k) ^ 2 = 4 * π * ∫ (r : ℝ) in Ioo 0 L, ∫ (w : Space), r ^ 2 * ∑ k, (fderiv ℝ f (c + r • w)) (ee k) ^ 2 ∂sg
  refine ⟨i, ?_⟩
  --> ⊢ ∫ (y : Space), f y ^ 2 / ‖y - c‖ ^ 2 ≤ 4 * ∫ (y : Space), ∑ k, (fderiv ℝ f y) (ee k) ^ 2
  have c1 := cpar (μ := sg) (f := fun r w => f (c+r • w)^2)
  --> c1 : Continuous fun r => ∫ (x : Space), f (c + r • x) ^ 2 ∂sg
  have c2 := cpar (μ := sg) (f := fun r w => r^2*∑ k, fderiv ℝ f (c+r • w) (ee k)^2)
  --> c2 : Continuous fun r => ∫ (x : Space), r ^ 2 * ∑ k, (fderiv ℝ f (c + r • x)) (ee k) ^ 2 ∂sg
  have M := ftc (fun r => 4*∫ w, r^2*∑ k, fderiv ℝ f (c+r • w) (ee k)^2 ∂sg - ∫ w, f (c+r • w)^2 ∂sg) l.le
    (fun r => dpar (μ := sg) (fun r w => ((hasDerivAt_id' r).const_mul (-2)).fun_mul (dsq (h.ray c w r))) r) fun r _ => by
      --> r : ℝ;  x✝ : r ∈ Ioo 0 L
      --> ⊢ ∫ (x : Space), -2 * 1 * f (c + r • x) ^ 2 + -2 * r * (2 * (f (c + r • x) * (fderiv ℝ f (c + r • x)) x)) ∂sg ≤ 4 * ∫ (w : Space), r ^ 2 * ∑ k, (fderiv ℝ f (c + r • w)) (ee k) ^ 2 ∂sg - ∫ (w : Space), f (c + r • w) ^ 2 ∂sg
      rw [← integral_const_mul, ← integral_sub ci ci]
      --> ⊢ … ≤ ∫ (a : Space), 4 * (r ^ 2 * ∑ k, (fderiv ℝ f (c + r • a)) (ee k) ^ 2) - f (c + r • a) ^ 2 ∂sg
      refine integral_mono_ae ci ci (sg1.mono fun w n => ?_)
      --> w : Space;  n : ‖w‖ = 1  ⊢ (fun x => …) w ≤ (fun a => …) w
      dsimp only
      --> ⊢ -2 * 1 * f (c + r • w) ^ 2 + -2 * r * (2 * (f (c + r • w) * (fderiv ℝ f (c + r • w)) w)) ≤ 4 * (r ^ 2 * ∑ k, (fderiv ℝ f (c + r • w)) (ee k) ^ 2) - f (c + r • w) ^ 2
      generalize fderiv ℝ f (c+r • w) = l
      --> l : Space →L[ℝ] ℝ
      --> ⊢ -2 * 1 * f (c + r • w) ^ 2 + -2 * r * (2 * (f (c + r • w) * l w)) ≤ 4 * (r ^ 2 * ∑ k, l (ee k) ^ 2) - f (c + r • w) ^ 2
      have := Finset.sum_mul_sq_le_sq_mul_sq .univ (fun k => w k) (fun k => l (ee k))
      --> this : (∑ i, w.ofLp i * l (ee i)) ^ 2 ≤ (∑ i, w.ofLp i ^ 2) * ∑ i, l (ee i) ^ 2
      simp only [Fin.sum_univ_three] at this ⊢
      --> this : (w.ofLp 0 * l (ee 0) + w.ofLp 1 * l (ee 1) + w.ofLp 2 * l (ee 2)) ^ 2 ≤ (w.ofLp 0 ^ 2 + w.ofLp 1 ^ 2 + w.ofLp 2 ^ 2) * (l (ee 0) ^ 2 + l (ee 1) ^ 2 + l (ee 2) ^ 2)
      --> ⊢ … ≤ 4 * (r ^ 2 * (l (ee 0) ^ 2 + l (ee 1) ^ 2 + l (ee 2) ^ 2)) - f (c + r • w) ^ 2
      rw [← nsq, ← lap, n] at this
      --> this : l w ^ 2 ≤ 1 ^ 2 * (l (ee 0) ^ 2 + l (ee 1) ^ 2 + l (ee 2) ^ 2)
      linarith [sq_nonneg (f (c+r • w)+2*r*l w), mul_le_mul_of_nonneg_left this (sq_nonneg r)]
  --> M : ∫ (x : Space), -2 * L * f (c + L • x) ^ 2 ∂sg - ∫ (x : Space), -2 * 0 * f (c + 0 • x) ^ 2 ∂sg ≤ ∫ (x : ℝ) in Ioo 0 L, 4 * ∫ (w : Space), x ^ 2 * ∑ k, (fderiv ℝ f (c + x • w)) (ee k) ^ 2 ∂sg - ∫ (w : Space), f (c + x • w) ^ 2 ∂sg
  rw [integral_sub ci ci, integral_const_mul 4, integral_eq_zero_of_ae (sg1.mono fun w n => by
    --> M : … ≤ (4 * ∫ (a : ℝ) in Ioo 0 L, ∫ (w : Space), a ^ 2 * ∑ k, (fderiv ℝ f (c + a • w)) (ee k) ^ 2 ∂sg) - ∫ (a : ℝ) in Ioo 0 L, ∫ (w : Space), f (c + a • w) ^ 2 ∂sg
    --> w : Space;  n : ‖w‖ = 1  ⊢ -2 * L * f (c + L • w) ^ 2 = 0 w
    simp [image_eq_zero_of_notMem_tsupport (z (L • w) (by simp [norm_smul, n, le_abs_self]))])] at M
  --> M : 0 - … ≤ (4 * ∫ (a : ℝ) in Ioo 0 L, ∫ (w : Space), a ^ 2 * ∑ k, (fderiv ℝ f (c + a • w)) (ee k) ^ 2 ∂sg) - ∫ (a : ℝ) in Ioo 0 L, ∫ (w : Space), f (c + a • w) ^ 2 ∂sg
  simp only [mul_zero, zero_mul, integral_zero] at M
  --> M : 0 - 0 ≤ (4 * ∫ (a : ℝ) in Ioo 0 L, ∫ (w : Space), a ^ 2 * ∑ k, (fderiv ℝ f (c + a • w)) (ee k) ^ 2 ∂sg) - ∫ (a : ℝ) in Ioo 0 L, ∫ (w : Space), f (c + a • w) ^ 2 ∂sg
  rw [a,b]; /-> ⊢ 4 * π * ∫ (r : ℝ) in Ioo 0 L, ∫ (w : Space), f (c + r • w) ^ 2 ∂sg ≤ 4 * (4 * π * ∫ (r : ℝ) in Ioo 0 L, ∫ (w : Space), r ^ 2 * ∑ k, (fderiv ℝ f (c + r • w)) (ee k) ^ 2 ∂sg) -/ nlinarith [pi_pos]
def OO : Space := !₂[0,0,0.811]
def NA : Space := !₂[0,0,-0.589]
def vv (y : Space) : ℝ := 11*(1/‖y-NA‖)+8*(1/‖y-OO‖)
def LL : ℝ := 11/25
lemma LL0 : 0 < LL := by norm_num [LL]
def jj (g : ℝ) (d : Fin 3 → ℝ) (y : Space) (u : ℝ) (w : Fin 3 → ℝ) : ℝ := g*((∑ k, w k^2) - 2*(vv y*u^2)) + ∑ k, d k*(u*w k)
def jG (G : ℝ → ℝ) (y : Space) := jj (G (min ‖y-OO‖ LL)) (fun k => deriv G (min ‖y-OO‖ LL) * ((y-OO) k/‖y-OO‖)) y
end
end
noncomputable section
set_option maxHeartbeats 1000000
open MeasureTheory Set Filter Real Topology
def cc (r : ℝ) : ℝ := 11*(0.51021+0.299*r^2)
structure Cert where
  (P P' p p' o o' q q' s s' X : ℝ → ℝ)
  mu : ℝ
  sm : ContDiff ℝ (⊤ : ℕ∞) P
  dP : ∀ r, HasDerivAt P (P' r) r
  dp : ∀ r, HasDerivAt p (p' r) r
  d0 : ∀ r, HasDerivAt o (o' r) r
  dq : ∀ r, HasDerivAt q (q' r) r
  ds : ∀ r, HasDerivAt s (s' r) r
  cn : Continuous P' ∧ Continuous p' ∧ Continuous o' ∧ Continuous q' ∧ Continuous X
  z : P LL = 0 ∧ P' LL = 0 ∧ p LL = 0 ∧ o LL = 0 ∧ q LL = 0 ∧ X LL = 0 ∧ p 0 = 0 ∧ o 0 = 0 ∧ q 0 = 0
  m0 : 0 ≤ mu
  s0 : 0 ≤ s LL
  P0 : 1 ≤ P 0
  pos : ∀ r ∈ Ico 0 LL, 0 < P r
  h1 : ∀ r ∈ Ioo 0 LL, ∀ x u m : ℝ, 0 ≤ r*P r*x^2+(r*P' r+2*p r)*u*x+2*q r*x*m+(P' r/2-(16+(2.8*r+6*r^3)*cc r)*P r+mu*r^2+p' r+2*q r*X r*r^2)*u^2+2*(q' r+s r*X r*r^2)*u*m+s' r*m^2
  h2 : ∀ r ∈ Ioo 0 LL, ∀ x y : ℝ, 0 ≤ r^2*P r*x^2+r*(r*P' r+2*o r)*(y*x)+(r*(P' r/2-(16+(2.8*r+2*r*(r+1/9))*cc r)*P r+mu*r^2+o' r)+2*P r)*y^2
def ww (a r : ℝ) : ℝ := (√(r^2+a^2))⁻¹
lemma wwf {a : ℝ} (h : 0 < a) (r : ℝ) : 0 < ww a r ∧ (r^2+a^2)*ww a r^2 = 1 ∧ r*ww a r ≤ 1 ∧ a*ww a r ≤ 1 := by
  have : (r^2+a^2)*ww a r^2 = 1 := by rw [ww, inv_pow, sq_sqrt (by positivity)]; /-> ⊢ (r ^ 2 + a ^ 2) * (r ^ 2 + a ^ 2)⁻¹ = 1 -/ field_simp
  exact ⟨by unfold ww; positivity, this, by linarith [sq_nonneg (r*ww a r-1), sq_nonneg (a*ww a r)], by linarith [sq_nonneg (a*ww a r-1), sq_nonneg (r*ww a r)]⟩
lemma dww {a : ℝ} (h : 0 < a) (r : ℝ) : HasDerivAt (ww a) (-r*ww a r^3) r :=
  ((((dsq (hasDerivAt_id' r)).add_const (a^2)).sqrt (by positivity)).fun_inv (by positivity)).congr_deriv (by unfold ww; /-> ⊢ -(2 * (r * 1) / (2 * √(r ^ 2 + a ^ 2))) / √(r ^ 2 + a ^ 2) ^ 2 = -r * (√(r ^ 2 + a ^ 2))⁻¹ ^ 3 -/ ring)
lemma spw (a r : ℝ) : spike a r = 3/(4*π)*a^2*ww a r^5 := by unfold spike ww; /-> ⊢ 3 * a ^ 2 / (4 * π * √(r ^ 2 + a ^ 2) ^ 5) = 3 / (4 * π) * a ^ 2 * (√(r ^ 2 + a ^ 2))⁻¹ ^ 5 -/ ring
lemma bd0 {f : ℝ → ℝ} (h : Continuous f) : ∀ᶠ C in atTop, ∀ r ∈ Icc 0 LL, |f r| ≤ C := by
  obtain ⟨C,c⟩ := (isCompact_Icc (a := 0) (b := LL)).exists_bound_of_continuousOn h.continuousOn
  --> C : ℝ;  c : ∀ x ∈ Icc 0 LL, ‖f x‖ ≤ C
  exact (eventually_ge_atTop C).mono fun D d r k => (c r k).trans d
lemma bd1 {f g : ℝ → ℝ} (d : ∀ r, HasDerivAt f (g r) r) (h : Continuous g) : ∀ᶠ C in atTop, ∀ r ∈ Icc 0 LL, |f r - f 0| ≤ C*r :=
  (bd0 h).mono fun C c r k => by simpa using norm_image_sub_le_of_norm_deriv_le_segment' (fun x _ => (d x).hasDerivWithinAt) (fun x h => c x (Ico_subset_Icc_self h)) r k
lemma err {C r p o q s P P' n u m t : ℝ} (c : 0 ≤ C) (r0 : 0 ≤ r) (r1 : r ≤ 1) (hp : |p| ≤ C*r) (ho : |o| ≤ C*r) (hq : |q| ≤ C*r) (hP : |P| ≤ C*r) (hs : |s| ≤ C) (hd : |P'| ≤ C) (hn : u^2 ≤ n) (ht : t^2 ≤ 1) :
    0 ≤ p*u^2+2*q*u*m+s*m^2+o*(n-u^2)-r*P'*n/2+3/2*t^2*P*n+4*C*r*n+2*C*m^2 := by
  have n0 := (sq_nonneg u).trans hn
  --> n0 : 0 ≤ n
  have l := fun {x y : ℝ} (h : |x| ≤ y) => sub_nonneg.2 (abs_le.1 h).1
  --> l : ∀ {x y : ℝ}, |x| ≤ y → 0 ≤ x - -y
  have k := fun {x y : ℝ} (h : |x| ≤ y) => sub_nonneg.2 (abs_le.1 h).2
  --> k : ∀ {x y : ℝ}, |x| ≤ y → 0 ≤ y - x
  linarith [mul_nonneg (l hp) (sq_nonneg u), mul_nonneg (l hs) (sq_nonneg m), mul_nonneg (l ho) (sub_nonneg.2 hn), mul_nonneg (l hq) (sq_nonneg (u+m)), mul_nonneg (k hq) (sq_nonneg (u-m)),
    mul_nonneg (k hd) (mul_nonneg r0 n0), mul_nonneg (l hP) (mul_nonneg (sq_nonneg t) n0), mul_le_mul_of_nonneg_left ht (show 0 ≤ C*r*n by positivity),
    mul_le_mul_of_nonneg_left hn (mul_nonneg c r0), mul_le_mul_of_nonneg_left r1 (mul_nonneg c (sq_nonneg m))]
lemma ray (c : Cert) : ∃ C, 0 ≤ C ∧ ∀ a, 0 < a → ∀ n d t u v A : ℝ → ℝ, (∀ r, HasDerivAt n (2*d r) r) → (∀ r, HasDerivAt u (v r) r) → Continuous d → Continuous A →
    (∀ r a b c : ℝ, (∀ x y, 0 ≤ a*x^2+b*(y*x)+c*y^2) → 0 ≤ a*(t r-v r^2)+b*(d r-u r*v r)+c*(n r-u r^2)) →
    (∀ r ∈ Ioo 0 LL, r^2*t r+2*(n r-u r^2)-16*r*n r-2*r^2*cc r*(1.4*n r+3*r^2*u r^2+(r+1/9)*(n r-u r^2)) ≤ A r) →
    0 ≤ (∫ r in Ioo 0 LL, c.P r*ww a r*A r + r^2*(c.P' r*ww a r+c.P r*(-r*ww a r^3))*d r + (c.mu*r^2+C*a-(3/2*c.P 0-1)*a^2*r^2*ww a r^5)*n r) + c.s LL*(∫ r in Ioo 0 LL, r^2*c.X r*u r)^2 := by
  obtain ⟨c1,c2,c3,c4,c5⟩ := c.cn
  --> c1 : Continuous c.P';  c2 : Continuous c.p';  c3 : Continuous c.o';  c4 : Continuous c.q'
  --> c5 : Continuous c.X
  have c6 := dcont c.dP
  --> c6 : Continuous c.P
  have L1 : LL ≤ 1 := by norm_num [LL]
  obtain ⟨C,C0,bp,bo,bq,bP,bs,bd,bX⟩ := ((eventually_gt_atTop 0).and <| (bd1 c.dp c2).and <| (bd1 c.d0 c3).and <| (bd1 c.dq c4).and <| (bd1 c.dP c1).and <| (bd0 (dcont c.ds)).and <| (bd0 c1).and (bd0 (f := fun r => (r*c.X r)^2) (by fun_prop))).exists
  --> C : ℝ;  C0 : 0 < C;  bp : ∀ r ∈ Icc 0 LL, |c.p r - c.p 0| ≤ C * r
  --> bo : ∀ r ∈ Icc 0 LL, |c.o r - c.o 0| ≤ C * r;  bq : ∀ r ∈ Icc 0 LL, |c.q r - c.q 0| ≤ C * r
  --> bP : ∀ r ∈ Icc 0 LL, |c.P r - c.P 0| ≤ C * r;  bs : ∀ r ∈ Icc 0 LL, |c.s r| ≤ C
  --> bd : ∀ r ∈ Icc 0 LL, |c.P' r| ≤ C;  bX : ∀ r ∈ Icc 0 LL, |(r * c.X r) ^ 2| ≤ C
  simp only [c.z, sub_zero] at bp bo bq
  --> bp : ∀ r ∈ Icc 0 LL, |c.p r| ≤ C * r;  bo : ∀ r ∈ Icc 0 LL, |c.o r| ≤ C * r
  --> bq : ∀ r ∈ Icc 0 LL, |c.q r| ≤ C * r
  refine ⟨6*C^2, by positivity, fun a ha n d t u v A dn du cd cA ps hA => ?_⟩
  --> a : ℝ;  ha : 0 < a;  n d t u v A : ℝ → ℝ;  dn : ∀ (r : ℝ), HasDerivAt n (2 * d r) r
  --> du : ∀ (r : ℝ), HasDerivAt u (v r) r;  cd : Continuous d;  cA : Continuous A
  --> ps : ∀ (r a b c : ℝ), (∀ (x y : ℝ), 0 ≤ a * x ^ 2 + b * (y * x) + c * y ^ 2) → 0 ≤ a * (t r - v r ^ 2) + b * (d r - u r * v r) + c * (n r - u r ^ 2)
  --> hA : ∀ r ∈ Ioo 0 LL, r ^ 2 * t r + 2 * (n r - u r ^ 2) - 16 * r * n r - 2 * r ^ 2 * cc r * (1.4 * n r + 3 * r ^ 2 * u r ^ 2 + (r + 1 / 9) * (n r - u r ^ 2)) ≤ A r
  --> ⊢ 0 ≤ (∫ (r : ℝ) in Ioo 0 LL, … + (c.mu * r ^ 2 + 6 * C ^ 2 * a - …) * n r) + …
  have cn := dcont dn; have cu := dcont du; have cw := dcont (dww ha)
  --> cn : Continuous n;  cu : Continuous u;  cw : Continuous (ww a)
  have un : ∀ r, u r^2 ≤ n r := fun r => by linarith [ps r 0 0 1 fun x y => by simp [sq_nonneg]]
  have n0 := fun r => (sq_nonneg _).trans (un r)
  --> n0 : ∀ (r : ℝ), 0 ≤ n r
  obtain ⟨m,dm,m0,mL⟩ : ∃ m : ℝ → ℝ, (∀ r, HasDerivAt m (r^2*c.X r*u r) r) ∧ m 0 = 0 ∧ ∫ r in Ioo 0 LL, r^2*c.X r*u r = m LL :=
    ⟨_, fun r => (Continuous.integral_hasStrictDerivAt (f := fun r => r^2*c.X r*u r) (by fun_prop) 0 r).hasDerivAt, by simp, ioo LL0.le _⟩
  set H := ∫ r in Ioo 0 LL, n r with eH
  have H0 : 0 ≤ H := integral_nonneg n0
  have mb : ∀ r ∈ Ioo 0 LL, m r^2 ≤ C*r^2*H := fun r ⟨r0,r1⟩ => by
    --> r : ℝ;  x✝ : r ∈ Ioo 0 LL;  r0 : 0 < r;  r1 : r < LL  ⊢ m r ^ 2 ≤ C * r ^ 2 * H
    have M := ftc (fun x => C*r^2*n x) r0.le (fun x => ((dm x).const_mul (2*m r)).fun_sub ((hasDerivAt_id' x).const_mul (m r^2))) fun x ⟨x0,x1⟩ => by
      --> x : ℝ;  x✝ : x ∈ Ioo 0 r;  x0 : 0 < x;  x1 : x < r
      --> ⊢ 2 * m r * (x ^ 2 * c.X x * u x) - m r ^ 2 * 1 ≤ C * r ^ 2 * n x
      have := (abs_le.1 (bX x ⟨x0.le, by linarith⟩)).2
      --> this : (x * c.X x) ^ 2 ≤ C
      have k : (x*c.X x)^2*x^2*u x^2 ≤ C*r^2*n x := by have := un x; /-> this : u x ^ 2 ≤ n x -/ gcongr
      linarith [sq_nonneg (m r-x^2*c.X x*u x)]
    --> M : 2 * m r * m r - m r ^ 2 * r - (2 * m r * m 0 - m r ^ 2 * 0) ≤ ∫ (x : ℝ) in Ioo 0 r, C * r ^ 2 * n x
    rw [integral_const_mul, m0] at M
    --> M : 2 * m r * m r - m r ^ 2 * r - (2 * m r * 0 - m r ^ 2 * 0) ≤ C * r ^ 2 * ∫ (a : ℝ) in Ioo 0 r, n a
    have : ∫ x in Ioo 0 r, n x ≤ H := by rw [eH, ← ioo_add r0.le r1.le]; /-> ⊢ ∫ (x : ℝ) in Ioo 0 r, n x ≤ (∫ (x : ℝ) in Ioo 0 r, n x) + ∫ (x : ℝ) in Ioo r LL, n x -/ exact le_add_of_nonneg_right (integral_nonneg n0)
    linarith [mul_le_mul_of_nonneg_left this (show 0 ≤ C*r^2 by positivity), mul_le_mul_of_nonneg_left (r1.le.trans L1) (sq_nonneg (m r))]
  have dt := fun r => (hasDerivAt_id' r).fun_mul (dww ha r)
  --> dt : ∀ (r : ℝ), HasDerivAt (fun i => i * ww a i) (1 * ww a r + r * (-r * ww a r ^ 3)) r
  have M := ftc (fun r => (c.P r*ww a r*A r + r^2*(c.P' r*ww a r+c.P r*(-r*ww a r^3))*d r + (c.mu*r^2+6*C^2*a-(3/2*c.P 0-1)*a^2*r^2*ww a r^5)*n r) - 2*C^2*a*n r) LL0.le
    (fun r => ((((dt r).fun_mul ((((((c.dp r).fun_mul (dsq (du r))).fun_add ((((c.dq r).const_mul 2).fun_mul (du r)).fun_mul (dm r))).fun_add ((c.ds r).fun_mul (dsq (dm r)))).fun_add
      ((c.d0 r).fun_mul ((dn r).fun_sub (dsq (du r))))).fun_add ((((dsq (dt r)).fun_mul (c.dP r)).fun_mul (dn r)).div_const 2))).fun_add ((hasDerivAt_id' r).const_mul (2*C^2*a*H))).fun_neg)) fun r hr => by
      --> r : ℝ;  hr : r ∈ Ioo 0 LL  ⊢ (long)
      obtain ⟨w0,w1,w2,w3⟩ := wwf ha r
      --> w0 : 0 < ww a r;  w1 : (r ^ 2 + a ^ 2) * ww a r ^ 2 = 1;  w2 : r * ww a r ≤ 1;  w3 : a * ww a r ≤ 1
      --> ⊢ (long)
      generalize ww a r = w at *
      --> w : ℝ;  w0 : 0 < w;  w1 : (r ^ 2 + a ^ 2) * w ^ 2 = 1;  w2 : r * w ≤ 1;  w3 : a * w ≤ 1  ⊢ (long)
      have r0 := hr.1
      --> r0 : 0 < r  ⊢ (long)
      have i := Ioo_subset_Icc_self hr
      --> i : r ∈ Icc 0 LL  ⊢ (long)
      have n0 := n0 r
      --> n0 : 0 ≤ n r  ⊢ (long)
      have m0 := c.m0
      --> m0 : 0 ≤ c.mu  ⊢ (long)
      have k0 : 0 ≤ a^2*w^3 := by positivity
      have ke : a^2*w^3 = w-r^2*w^3 := by linear_combination w*w1
      have e1 := mul_nonneg k0 (err (m := m r) C0.le r0.le (i.2.trans L1) (bp r i) (bo r i) (bq r i) (bP r i) (bs r i) (bd r i) (un r) (pow_le_one₀ (by positivity) w2))
      --> e1 : 0 ≤ a ^ 2 * w ^ 3 * (c.p r * u r ^ 2 + 2 * c.q r * u r * m r + c.s r * m r ^ 2 + c.o r * (n r - u r ^ 2) - r * c.P' r * n r / 2 + 3 / 2 * (r * w) ^ 2 * (c.P r - c.P 0) * n r + 4 * C * r * n r + 2 * C * m r ^ 2)
      --> ⊢ (long)
      have e2 := mul_nonneg (mul_pos r0 w0).le (c.h1 r hr (v r) (u r) (m r))
      --> e2 : 0 ≤ r * w * (r * c.P r * v r ^ 2 + (r * c.P' r + 2 * c.p r) * u r * v r + 2 * c.q r * v r * m r + (c.P' r / 2 - (16 + (2.8 * r + 6 * r ^ 3) * cc r) * c.P r + c.mu * r ^ 2 + c.p' r + 2 * c.q r * c.X r * r ^ 2) * u r ^ 2 + 2 * (c.q' r + c.s r * c.X r * r ^ 2) * u r * m r + c.s' r * m r ^ 2)
      --> ⊢ (long)
      have e3 := mul_nonneg w0.le (ps r _ _ _ (c.h2 r hr))
      --> e3 : 0 ≤ w * (r ^ 2 * c.P r * (t r - v r ^ 2) + r * (r * c.P' r + 2 * c.o r) * (d r - u r * v r) + (r * (c.P' r / 2 - (16 + (2.8 * r + 2 * r * (r + 1 / 9)) * cc r) * c.P r + c.mu * r ^ 2 + c.o' r) + 2 * c.P r) * (n r - u r ^ 2))
      --> ⊢ (long)
      have e4 := mul_le_mul_of_nonneg_left (hA r hr) (mul_pos w0 (c.pos r ⟨r0.le,hr.2⟩)).le
      --> e4 : w * c.P r * (r ^ 2 * t r + 2 * (n r - u r ^ 2) - 16 * r * n r - 2 * r ^ 2 * cc r * (1.4 * n r + 3 * r ^ 2 * u r ^ 2 + (r + 1 / 9) * (n r - u r ^ 2))) ≤ w * c.P r * A r
      --> ⊢ (long)
      have e5 := mul_le_mul_of_nonneg_left w2 (show 0 ≤ c.mu*r^2*n r by positivity)
      --> e5 : c.mu * r ^ 2 * n r * (r * w) ≤ c.mu * r ^ 2 * n r * 1  ⊢ (long)
      have e6 : a^2*w^3*(m r^2*C) ≤ C^2*a*H := calc
        _ ≤ a^2*w^3*(C*r^2*H*C) := by have := mb r hr; /-> this : m r ^ 2 ≤ C * r ^ 2 * H -/ gcongr
        _ = C^2*a*H*((a*w)*(r*w)^2) := by ring
        _ ≤ C^2*a*H*(1*1^2) := by gcongr
        _ = _ := by ring
      have e7 : a^2*w^3*(4*C*r*n r) ≤ a^2*w^3*((r*w)^2*n r)+4*C^2*a*n r := by
        linarith [show 0 ≤ a^2*w*n r*(r*w^2-2*C)^2 by positivity, mul_le_mul_of_nonneg_left w3 (show 0 ≤ C^2*a*n r by positivity)]
      rw [ke] at e1 e6 e7
      --> e1 : 0 ≤ (w - r ^ 2 * w ^ 3) * …;  e6 : (w - r ^ 2 * w ^ 3) * (m r ^ 2 * C) ≤ C ^ 2 * a * H
      --> e7 : (w - r ^ 2 * w ^ 3) * (4 * C * r * n r) ≤ (w - r ^ 2 * w ^ 3) * ((r * w) ^ 2 * n r) + 4 * C ^ 2 * a * n r
      --> ⊢ (long)
      linear_combination e1+e2+e3+e4+e5+2*e6+e7+(3/2*c.P 0-1)*r^2*w^2*n r*ke
  rw [integral_sub ci ci, integral_const_mul, ← eH] at M
  simp only [c.z] at M
  rw [mL]
  --> ⊢ 0 ≤ … + c.s LL * m LL ^ 2
  linarith [mul_le_mul_of_nonneg_left (wwf ha LL).2.2.1 (mul_nonneg c.s0 (sq_nonneg (m LL))), mul_le_mul_of_nonneg_left L1 (show 0 ≤ C^2*a*H by positivity)]

lemma nab {r : ℝ} (h : r ∈ Ioo 0 LL) {w : Space} (n : ‖w‖ = 1) : 1/2 ≤ ‖OO+r • w-NA‖ ∧ 11*(1/‖OO+r • w-NA‖) ≤ cc r*(1.4-r*w 2) ∧ -1 ≤ w 2 := by
  obtain ⟨r0,r1⟩ := h
  --> r0 : 0 < r;  r1 : r < LL
  unfold LL at r1
  --> r1 : r < 11 / 25
  have e := nsq w; rw [n] at e
  --> e : 1 ^ 2 = w.ofLp 0 ^ 2 + w.ofLp 1 ^ 2 + w.ofLp 2 ^ 2
  have d : ‖OO+r • w-NA‖^2 = r^2+1.96+2.8*r*w 2 := by rw [nsq]; simp [OO,NA]; /-> ⊢ (r * w.ofLp 0) ^ 2 + (r * w.ofLp 1) ^ 2 + (0.811 + r * w.ofLp 2 + 0.589) ^ 2 = r ^ 2 + 1.96 + 2.8 * r * w.ofLp 2 -/ linear_combination -r^2*e
  have d0 := norm_nonneg (OO+r • w-NA)
  --> d0 : 0 ≤ ‖OO + r • w - NA‖
  generalize ‖OO+r • w-NA‖ = D at *
  --> D : ℝ;  d : D ^ 2 = r ^ 2 + 1.96 + 2.8 * r * w.ofLp 2;  d0 : 0 ≤ D
  --> ⊢ 1 / 2 ≤ D ∧ 11 * (1 / D) ≤ cc r * (1.4 - r * w.ofLp 2) ∧ -1 ≤ w.ofLp 2
  obtain ⟨a,b⟩ := abs_le_of_sq_le_sq' (a := w 2) (b := 1) (by linarith [sq_nonneg (w 0), sq_nonneg (w 1)]) (by norm_num)
  --> a : -1 ≤ w.ofLp 2;  b : w.ofLp 2 ≤ 1
  have l : 1.4-r ≤ D := le_of_sq_le_sq (by nlinarith) d0
  have u : D ≤ 1.4+r := le_of_sq_le_sq (by nlinarith) (by linarith)
  refine ⟨by linarith, ?_, a⟩
  --> ⊢ 11 * (1 / D) ≤ cc r * (1.4 - r * w.ofLp 2)
  have k : 1.96-r^2 ≤ (1.4-r*w 2)*D := by
    linear_combination (1/2.8)*mul_nonneg (mul_nonneg (sub_nonneg.2 l) (sub_nonneg.2 u)) (show 0 ≤ D+2.8 by positivity) - D/2.8*d
  have r2 : r^2 ≤ 1/4 := by nlinarith
  rw [mul_one_div, div_le_iff₀ (by linarith)]
  --> ⊢ 11 ≤ cc r * (1.4 - r * w.ofLp 2) * D
  have := mul_le_mul_of_nonneg_left k (show 0 ≤ cc r by unfold cc; /-> ⊢ 0 ≤ 11 * (0.51021 + 0.299 * r ^ 2) -/ positivity)
  --> this : cc r * (1.96 - r ^ 2) ≤ cc r * ((1.4 - r * w.ofLp 2) * D)
  unfold cc at *
  --> this : 11 * (0.51021 + 0.299 * r ^ 2) * (1.96 - r ^ 2) ≤ 11 * (0.51021 + 0.299 * r ^ 2) * ((1.4 - r * w.ofLp 2) * D)
  --> ⊢ 11 ≤ 11 * (0.51021 + 0.299 * r ^ 2) * (1.4 - r * w.ofLp 2) * D
  linarith [mul_le_mul_of_nonneg_left r2 (sq_nonneg r), sq_nonneg r]
lemma dip {f : Space → ℝ} (hf : Continuous f) {r : ℝ} (h : r ∈ Ioo 0 LL) :
    ∫ w, 11*(1/max ‖OO+r • w-NA‖ (1/2))*f w^2 ∂sg ≤ cc r*(1.4*∫ w, f w^2 ∂sg+3*r^2*(∫ w, f w ∂sg)^2+(r+1/9)*(∫ w, f w^2 ∂sg-(∫ w, f w ∂sg)^2)) := by
  generalize e : ∫ w, f w ∂sg = u
  --> u : ℝ;  e : ∫ (w : Space), f w ∂sg = u
  --> ⊢ … ≤ cc r * (1.4 * ∫ (w : Space), f w ^ 2 ∂sg + 3 * r ^ 2 * u ^ 2 + (r + 1 / 9) * (∫ (w : Space), f w ^ 2 ∂sg - u ^ 2))
  refine (integral_mono_ae (g := fun w => cc r*(1.4*f w^2+9*r^2*u^2*w 2^2+(r+1/9)*(f w-u)^2-r*u^2*w 2)) (ci (by fun_prop (disch := intros; positivity))) ci (sg1.mono fun w n => ?_)).trans_eq ?_
  --> w : Space;  n : ‖w‖ = 1
  --> ⊢ … ≤ (fun w => cc r * (1.4 * f w ^ 2 + 9 * r ^ 2 * u ^ 2 * w.ofLp 2 ^ 2 + (r + 1 / 9) * (f w - u) ^ 2 - r * u ^ 2 * w.ofLp 2)) w
  · obtain ⟨a,b,c⟩ := nab h n
    --> a : 1 / 2 ≤ ‖OO + r • w - NA‖;  b : 11 * (1 / ‖OO + r • w - NA‖) ≤ cc r * (1.4 - r * w.ofLp 2)
    --> c : -1 ≤ w.ofLp 2
    simp only [max_eq_left a]
    --> ⊢ 11 * (1 / ‖OO + r • w - NA‖) * f w ^ 2 ≤ …
    refine (mul_le_mul_of_nonneg_right b (sq_nonneg _)).trans ?_
    --> ⊢ cc r * (1.4 - r * w.ofLp 2) * f w ^ 2 ≤ …
    rw [mul_assoc]
    --> ⊢ cc r * ((1.4 - r * w.ofLp 2) * f w ^ 2) ≤ …
    apply mul_le_mul_of_nonneg_left _ (by unfold cc; positivity)
    --> ⊢ (1.4 - r * w.ofLp 2) * f w ^ 2 ≤ … - r * u ^ 2 * w.ofLp 2
    linarith [sq_nonneg (9*r*u*w 2+f w-u), mul_le_mul_of_nonneg_left c (mul_nonneg h.1.le (sq_nonneg (f w-u)))]
  --> ⊢ ∫ (x : Space), cc r * (1.4 * f x ^ 2 + 9 * r ^ 2 * u ^ 2 * x.ofLp 2 ^ 2 + (r + 1 / 9) * (f x - u) ^ 2 - r * u ^ 2 * x.ofLp 2) ∂sg = …
  · lin; rw [mo1, mo2, vsq sg u hf, e]; /-> ⊢ cc r * (1.4 * ∫ (a : Space), f a ^ 2 ∂sg + 9 * r ^ 2 * u ^ 2 * (1 / 3) + (r + 1 / 9) * (∫ (x : Space), f x ^ 2 ∂sg - 2 * u * u + u ^ 2) - r * u ^ 2 * 0) = cc r * (1.4 * ∫ (a : Space), f a ^ 2 ∂sg + 3 * r ^ 2 * u ^ 2 + (r + 1 / 9) * (∫ (a : Space), f a ^ 2 ∂sg - u ^ 2)) -/ ring
def Cert.G (c : Cert) (a r : ℝ) := c.P r*ww a r
def Cert.ch (c : Cert) (y : Space) := c.X (min ‖y-OO‖ LL)
def Cert.ka (c : Cert) := (3/2*c.P 0-1)*(4*π/3)
lemma Cert.ka0 (c : Cert) : 0 < c.ka := mul_pos (by linarith [c.P0]) (by positivity)
lemma Cert.dG (c : Cert) {a : ℝ} (h : 0 < a) (r) : deriv (c.G a) r = c.P' r*ww a r+c.P r*(-r*ww a r^3) := ((c.dP r).fun_mul (dww h r)).deriv
lemma Cert.cch (c : Cert) : Continuous c.ch := c.cn.2.2.2.2.comp (by fun_prop)
lemma csp {a : ℝ} (h : 0 < a) : Continuous (spike a) := by
  have := dcont (dww h); rw [funext (spw a)]; /-> this : Continuous (ww a)  ⊢ Continuous fun x => 3 / (4 * π) * a ^ 2 * ww a x ^ 5 -/ fun_prop
lemma Cert.nch (c : Cert) : ∫ y, c.ch y^2 = 4*π*∫ r in Ioo 0 LL, r^2*c.X r^2 := by
  have := c.cch; have := c.cn.2.2.2.2
  --> this✝ : Continuous c.ch;  this : Continuous c.X
  have e : ∀ x : ℝ, ∫ _, x ∂sg = x := by simp
  --> e : ∀ (x : ℝ), ∫ (x_1 : Space), x ∂sg = x
  conv_rhs => enter [2,2,r]; rw [← e (r^2*c.X r^2)]
  --> ⊢ ∫ (y : Space), c.ch y ^ 2 = 4 * π * ∫ (r : ℝ) in Ioo 0 LL, ∫ (x : Space), r ^ 2 * c.X r ^ 2 ∂sg
  exact (sph OO LL (fun y => c.ch y^2) (fun r _ => r^2*c.X r^2) (by fun_prop) (by fun_prop) fun r w _ _ n => by
    --> r : ℝ;  w : Space;  x✝¹ : 0 < r;  x✝ : ‖w‖ = 1;  n : ‖r • w‖ = r
    --> ⊢ r ^ 2 * c.ch (OO + r • w) ^ 2 = if r < LL then r ^ 2 * c.X r ^ 2 else 0
    split_ifs with h
    --> h : r < LL  ⊢ r ^ 2 * c.ch (OO + r • w) ^ 2 = r ^ 2 * c.X r ^ 2
    · simp [Cert.ch, n, h.le]
    --> h : ¬r < LL  ⊢ r ^ 2 * c.ch (OO + r • w) ^ 2 = 0
    · simp [Cert.ch, n, not_lt.1 h, c.z]).2
lemma one (c : Cert) : ∃ C, 0 ≤ C ∧ ∀ a, 0 < a → a ≤ 1 → ∀ f : Space → ℝ, Test f →
    0 ≤ ∫ y, (jG (c.G a) y (f y) (fun k => fderiv ℝ f y (ee k)) + (C*a*(f y^2/‖y-OO‖^2) + (c.mu+27^2*c.ka*a-c.ka*spike a ‖y-OO‖)*f y^2)) + c.s LL/(4*π)*(f y*(c.ch y*∫ z, c.ch z*f z)) := by
  obtain ⟨C,C0,R⟩ := ray c
  --> C : ℝ;  C0 : 0 ≤ C
  refine ⟨C,C0,fun a ha a1 f h => ?_⟩
  --> a : ℝ;  ha : 0 < a;  a1 : a ≤ 1;  f : Space → ℝ;  h : Test f
  have := h.c; have := h.c'; have := c.cch; have := c.cn.1; have := c.cn.2.2.2.2; have := dcont c.dP; have := dcont (dww ha); have := csp ha
  --> this✝⁶ : Continuous f;  this✝⁵ : Continuous (fderiv ℝ f);  this✝⁴ : Continuous c.ch
  --> this✝³ : Continuous c.P';  this✝² : Continuous c.X;  this✝¹ : Continuous c.P
  --> this✝ : Continuous (ww a);  this : Continuous (spike a)
  have k0 := c.ka0; have m0 := c.m0
  --> k0 : 0 < c.ka;  m0 : 0 ≤ c.mu
  have ci' : Continuous fun y : Space => 1/max ‖y-NA‖ (1/2) := by fun_prop (disch := intros; /-> x✝ : Space  ⊢ max ‖x✝ - NA‖ (1 / 2) ≠ 0 -/ positivity)
  obtain ⟨N,cN,eN⟩ : ∃ N : Space → ℝ, Continuous N ∧ ∀ y, 1/max ‖y-NA‖ (1/2) = N y := ⟨_,ci',fun _ => rfl⟩
  let A := fun (r : ℝ) (w : Space) => r^2*(∑ k, fderiv ℝ f (OO+r • w) (ee k)^2) - 16*r*f (OO+r • w)^2 - 2*r^2*(11*N (OO+r • w)*f (OO+r • w)^2)
  have cA : Continuous fun p : ℝ × Space => A p.1 p.2 := by unfold A; /-> ⊢ Continuous fun p => p.1 ^ 2 * ∑ k, (fderiv ℝ f (OO + p.1 • p.2)) (ee k) ^ 2 - 16 * p.1 * f (OO + p.1 • p.2) ^ 2 - 2 * p.1 ^ 2 * (11 * N (OO + p.1 • p.2) * f (OO + p.1 • p.2) ^ 2) -/ fun_prop
  specialize R a ha (fun r => ∫ w, f (OO+r • w)^2 ∂sg) (fun r => ∫ w, f (OO+r • w)*fderiv ℝ f (OO+r • w) w ∂sg) (fun r => ∫ w, fderiv ℝ f (OO+r • w) w^2 ∂sg)
    (fun r => ∫ w, f (OO+r • w) ∂sg) (fun r => ∫ w, fderiv ℝ f (OO+r • w) w ∂sg) (fun r => ∫ w, A r w ∂sg)
    (fun r => by rw [← integral_const_mul]; exact dpar (fun r w => dsq (h.ray OO w r)) r) (fun r => dpar (fun r w => h.ray OO w r) r) cpar cpar
    (fun r a b c k => vpsd sg _ _ a b c k) (fun r hr => by
      --> r : ℝ;  hr : r ∈ Ioo 0 LL  ⊢ (long)
      have p := poin (f := fun w => f (OO+r • w)) (F := fun w => r • fderiv ℝ f (OO+r • w)) (fun w =>
        ((h.d _).comp w (((hasFDerivAt_id w).const_smul r).const_add OO)).congr_fderiv (by ext; simp)) (by fun_prop)
      --> p : 2 * (∫ (w : Space), f (OO + r • w) ^ 2 ∂sg - (∫ (w : Space), f (OO + r • w) ∂sg) ^ 2) ≤ ∫ (w : Space), ∑ k, (r • fderiv ℝ f (OO + r • w)) (ee k) ^ 2 - (r • fderiv ℝ f (OO + r • w)) w ^ 2 ∂sg
      --> ⊢ (long)
      have d := mul_le_mul_of_nonneg_left (dip (f := fun w => f (OO+r • w)) (by fun_prop) hr) (sq_nonneg r)
      --> d : r ^ 2 * ∫ (w : Space), 11 * (1 / max ‖OO + r • w - NA‖ (1 / 2)) * f (OO + r • w) ^ 2 ∂sg ≤ r ^ 2 * (cc r * (1.4 * ∫ (w : Space), f (OO + r • w) ^ 2 ∂sg + 3 * r ^ 2 * (∫ (w : Space), f (OO + r • w) ∂sg) ^ 2 + (r + 1 / 9) * (∫ (w : Space), f (OO + r • w) ^ 2 ∂sg - (∫ (w : Space), f (OO + r • w) ∂sg) ^ 2)))
      --> ⊢ (long)
      simp only [eN] at d
      --> d : r ^ 2 * ∫ (w : Space), 11 * N (OO + r • w) * f (OO + r • w) ^ 2 ∂sg ≤ …  ⊢ (long)
      simp only [ContinuousLinearMap.smul_apply, smul_eq_mul, mul_pow, ← Finset.mul_sum] at p
      --> p : … ≤ ∫ (w : Space), r ^ 2 * ∑ i, (fderiv ℝ f (OO + r • w)) (ee i) ^ 2 - r ^ 2 * (fderiv ℝ f (OO + r • w)) w ^ 2 ∂sg
      --> ⊢ (long)
      lin at p
      --> p : … ≤ r ^ 2 * ∫ (a : Space), ∑ i, (fderiv ℝ f (OO + r • a)) (ee i) ^ 2 ∂sg - r ^ 2 * ∫ (a : Space), (fderiv ℝ f (OO + r • a)) a ^ 2 ∂sg
      --> ⊢ (long)
      unfold A; lin; linarith)
  --> R : 0 ≤ (∫ (r : ℝ) in Ioo 0 LL, c.P r * ww a r * ∫ (w : Space), A r w ∂sg + r ^ 2 * (c.P' r * ww a r + c.P r * (-r * ww a r ^ 3)) * ∫ (w : Space), f (OO + r • w) * (fderiv ℝ f (OO + r • w)) w ∂sg + (c.mu * r ^ 2 + C * a - (3 / 2 * c.P 0 - 1) * a ^ 2 * r ^ 2 * ww a r ^ 5) * ∫ (w : Space), f (OO + r • w) ^ 2 ∂sg) + c.s LL * (∫ (r : ℝ) in Ioo 0 LL, r ^ 2 * c.X r * ∫ (w : Space), f (OO + r • w) ∂sg) ^ 2
  let Z := fun y => if ‖y-OO‖ < LL then (c.mu+C*a/‖y-OO‖^2-c.ka*spike a ‖y-OO‖)*f y^2 else 0
  obtain ⟨i1,e1⟩ := sph OO LL (fun y => jG (c.G a) y (f y) (fun k => fderiv ℝ f y (ee k)))
    (fun r w => c.P r*ww a r*A r w + r^2*(c.P' r*ww a r+c.P r*(-r*ww a r^3))*(f (OO+r • w)*fderiv ℝ f (OO+r • w) w))
    (by simp only [jG, c.dG ha, jj, Cert.G, vv]; fun_prop) (by fun_prop) fun r w r0 w1 n => by
      --> r : ℝ;  w : Space;  r0 : 0 < r;  w1 : ‖w‖ = 1;  n : ‖r • w‖ = r
      --> ⊢ (r ^ 2 * jG (c.G a) (OO + r • w) (f (OO + r • w)) fun k => (fderiv ℝ f (OO + r • w)) (ee k)) = if r < LL then c.P r * ww a r * A r w + r ^ 2 * (c.P' r * ww a r + c.P r * (-r * ww a r ^ 3)) * (f (OO + r • w) * (fderiv ℝ f (OO + r • w)) w) else 0
      simp only [jG, c.dG ha, jj, Cert.G, vv, add_sub_cancel_left, n]
      --> ⊢ r ^ 2 * (c.P (min r LL) * ww a (min r LL) * (∑ x, (fderiv ℝ f (OO + r • w)) (ee x) ^ 2 - 2 * ((11 * (1 / ‖OO + r • w - NA‖) + 8 * (1 / r)) * f (OO + r • w) ^ 2)) + ∑ x, (c.P' (min r LL) * ww a (min r LL) + c.P (min r LL) * (-min r LL * ww a (min r LL) ^ 3)) * ((r • w).ofLp x / r) * (f (OO + r • w) * (fderiv ℝ f (OO + r • w)) (ee x))) = …
      split_ifs with k
      --> k : r < LL  ⊢ (long)
      · simp only [min_eq_left k.le, A, ← eN, max_eq_left (nab ⟨r0,k⟩ w1).1, lap _ w, Fin.sum_univ_three, PiLp.smul_apply, smul_eq_mul]
        generalize 1/‖OO+r • w-NA‖ = z
        --> z : ℝ  ⊢ (long)
        field_simp; ring
      --> k : ¬r < LL
      --> ⊢ r ^ 2 * (c.P (min r LL) * ww a (min r LL) * (∑ x, (fderiv ℝ f (OO + r • w)) (ee x) ^ 2 - 2 * ((11 * (1 / ‖OO + r • w - NA‖) + 8 * (1 / r)) * f (OO + r • w) ^ 2)) + ∑ x, (c.P' (min r LL) * ww a (min r LL) + c.P (min r LL) * (-min r LL * ww a (min r LL) ^ 3)) * ((r • w).ofLp x / r) * (f (OO + r • w) * (fderiv ℝ f (OO + r • w)) (ee x))) = 0
      · simp [not_lt.1 k, c.z]
  --> i1 : Integrable (fun y => jG (c.G a) y (f y) fun k => (fderiv ℝ f y) (ee k)) volume
  --> e1 : (∫ (y : Space), jG (c.G a) y (f y) fun k => (fderiv ℝ f y) (ee k)) = 4 * π * ∫ (r : ℝ) in Ioo 0 LL, ∫ (w : Space), c.P r * ww a r * A r w + r ^ 2 * (c.P' r * ww a r + c.P r * (-r * ww a r ^ 3)) * (f (OO + r • w) * (fderiv ℝ f (OO + r • w)) w) ∂sg
  clear_value A
  obtain ⟨i2,e2⟩ := sph OO LL Z (fun r w => (c.mu*r^2+C*a-(3/2*c.P 0-1)*a^2*r^2*ww a r^5)*f (OO+r • w)^2)
    (Measurable.ite (measurableSet_lt (by fun_prop) (by fun_prop)) (by fun_prop) (by fun_prop)) (by fun_prop) fun r w r0 w1 n => by
      --> r : ℝ;  w : Space;  r0 : 0 < r;  w1 : ‖w‖ = 1;  n : ‖r • w‖ = r
      --> ⊢ r ^ 2 * Z (OO + r • w) = if r < LL then (c.mu * r ^ 2 + C * a - (3 / 2 * c.P 0 - 1) * a ^ 2 * r ^ 2 * ww a r ^ 5) * f (OO + r • w) ^ 2 else 0
      simp only [Z, add_sub_cancel_left, n, spw, Cert.ka]
      --> ⊢ (r ^ 2 * if r < LL then (c.mu + C * a / r ^ 2 - (3 / 2 * c.P 0 - 1) * (4 * π / 3) * (3 / (4 * π) * a ^ 2 * ww a r ^ 5)) * f (OO + r • w) ^ 2 else 0) = …
      split_ifs
      --> h✝ : r < LL  ⊢ r ^ 2 * (… * f (OO + r • w) ^ 2) = …
      · field_simp
      --> h✝ : ¬r < LL  ⊢ r ^ 2 * 0 = 0
      · simp
  --> i2 : Integrable Z volume
  --> e2 : ∫ (y : Space), Z y = 4 * π * ∫ (r : ℝ) in Ioo 0 LL, ∫ (w : Space), (c.mu * r ^ 2 + C * a - (3 / 2 * c.P 0 - 1) * a ^ 2 * r ^ 2 * ww a r ^ 5) * f (OO + r • w) ^ 2 ∂sg
  obtain ⟨i3,e3⟩ := sph OO LL (fun y => c.ch y*f y) (fun r w => r^2*c.X r*f (OO+r • w)) (by fun_prop) (by fun_prop) fun r w _ _ n => by
    --> r : ℝ;  w : Space;  x✝¹ : 0 < r;  x✝ : ‖w‖ = 1;  n : ‖r • w‖ = r
    --> ⊢ r ^ 2 * (c.ch (OO + r • w) * f (OO + r • w)) = if r < LL then r ^ 2 * c.X r * f (OO + r • w) else 0
    split_ifs with h
    --> h : r < LL  ⊢ r ^ 2 * (c.ch (OO + r • w) * f (OO + r • w)) = r ^ 2 * c.X r * f (OO + r • w)
    · simp [Cert.ch, n, h.le, mul_assoc]
    --> h : ¬r < LL  ⊢ r ^ 2 * (c.ch (OO + r • w) * f (OO + r • w)) = 0
    · simp [Cert.ch, n, not_lt.1 h, c.z]
  --> i3 : Integrable (fun y => c.ch y * f y) volume
  --> e3 : ∫ (y : Space), c.ch y * f y = 4 * π * ∫ (r : ℝ) in Ioo 0 LL, ∫ (w : Space), r ^ 2 * c.X r * f (OO + r • w) ∂sg
  have i4 : Integrable fun y => C*a*(f y^2/‖y-OO‖^2) + (c.mu+27^2*c.ka*a-c.ka*spike a ‖y-OO‖)*f y^2 := ((hardy3 h OO).1.const_mul _).fun_add (h.int (by fun_prop) (by simp +contextual))
  have l := integral_mono i2 i4 fun y => by
    --> y : Space
    --> ⊢ Z y ≤ C * a * (f y ^ 2 / ‖y - OO‖ ^ 2) + (c.mu + 27 ^ 2 * c.ka * a - c.ka * spike a ‖y - OO‖) * f y ^ 2
    simp only [Z]; split_ifs with k
    --> k : ‖y - OO‖ < LL  ⊢ (c.mu + C * a / ‖y - OO‖ ^ 2 - c.ka * spike a ‖y - OO‖) * f y ^ 2 ≤ …
    · have : 0 ≤ 27^2*c.ka*a*f y^2 := by positivity
      linear_combination this
    --> k : ¬‖y - OO‖ < LL
    --> ⊢ 0 ≤ C * a * (f y ^ 2 / ‖y - OO‖ ^ 2) + (c.mu + 27 ^ 2 * c.ka * a - c.ka * spike a ‖y - OO‖) * f y ^ 2
    · obtain ⟨w0,-,w1,-⟩ := wwf ha ‖y-OO‖
      --> w0 : 0 < ww a ‖y - OO‖;  w1 : ‖y - OO‖ * ww a ‖y - OO‖ ≤ 1
      have w3 : ww a ‖y-OO‖ ≤ 3 := by unfold LL at k; /-> k : ¬‖y - OO‖ < 11 / 25 -/ nlinarith only [k,w0,w1]
      have : spike a ‖y-OO‖ ≤ 1*(a*1)*3^5 := by
        rw [spw, sq]; gcongr; rw [div_le_one (by positivity)]; /-> ⊢ 3 ≤ 4 * π -/ linarith only [pi_gt_three]
      exact add_nonneg (by positivity) (mul_nonneg (by nlinarith only [this,k0,m0,ha]) (sq_nonneg _))
  --> l : ∫ (x : Space), Z x ≤ ∫ (x : Space), C * a * (f x ^ 2 / ‖x - OO‖ ^ 2) + (c.mu + 27 ^ 2 * c.ka * a - c.ka * spike a ‖x - OO‖) * f x ^ 2
  rw [integral_add (i1.fun_add i4) (h.int (by fun_prop) (by simp +contextual)), integral_add i1 i4, integral_const_mul]
  --> ⊢ 0 ≤ ((∫ (a_1 : Space), jG (c.G a) a_1 (f a_1) fun k => (fderiv ℝ f a_1) (ee k)) + ∫ (a_1 : Space), C * a * (f a_1 ^ 2 / ‖a_1 - OO‖ ^ 2) + (c.mu + 27 ^ 2 * c.ka * a - c.ka * spike a ‖a_1 - OO‖) * f a_1 ^ 2) + c.s LL / (4 * π) * ∫ (a : Space), f a * (c.ch a * ∫ (z : Space), c.ch z * f z)
  simp only [← mul_assoc (f _), integral_mul_const, mul_comm (f _) (c.ch _)]
  --> ⊢ 0 ≤ … + c.s LL / (4 * π) * ((∫ (a : Space), c.ch a * f a) * ∫ (z : Space), c.ch z * f z)
  rw [e1,e3]; rw [e2] at l
  --> l : 4 * π * ∫ (r : ℝ) in Ioo 0 LL, ∫ (w : Space), (c.mu * r ^ 2 + C * a - (3 / 2 * c.P 0 - 1) * a ^ 2 * r ^ 2 * ww a r ^ 5) * f (OO + r • w) ^ 2 ∂sg ≤ …
  --> ⊢ 0 ≤ ((4 * π * ∫ (r : ℝ) in Ioo 0 LL, ∫ (w : Space), c.P r * ww a r * A r w + r ^ 2 * (c.P' r * ww a r + c.P r * (-r * ww a r ^ 3)) * (f (OO + r • w) * (fderiv ℝ f (OO + r • w)) w) ∂sg) + …) + c.s LL / (4 * π) * ((4 * π * ∫ (r : ℝ) in Ioo 0 LL, ∫ (w : Space), r ^ 2 * c.X r * f (OO + r • w) ∂sg) * (4 * π * ∫ (r : ℝ) in Ioo 0 LL, ∫ (w : Space), r ^ 2 * c.X r * f (OO + r • w) ∂sg))
  have c1 := cpar (μ := sg) (f := A)
  --> c1 : Continuous fun r => ∫ (x : Space), A r x ∂sg
  have c2 := cpar (μ := sg) (f := fun r w => f (OO+r • w)^2)
  --> c2 : Continuous fun r => ∫ (x : Space), f (OO + r • x) ^ 2 ∂sg
  have c3 := cpar (μ := sg) (f := fun r w => f (OO+r • w)*fderiv ℝ f (OO+r • w) w)
  --> c3 : Continuous fun r => ∫ (x : Space), f (OO + r • x) * (fderiv ℝ f (OO + r • x)) x ∂sg
  rw [integral_add ci ci] at R
  --> R : 0 ≤ ((∫ (a_1 : ℝ) in Ioo 0 LL, c.P a_1 * ww a a_1 * ∫ (w : Space), A a_1 w ∂sg + a_1 ^ 2 * (c.P' a_1 * ww a a_1 + c.P a_1 * (-a_1 * ww a a_1 ^ 3)) * ∫ (w : Space), f (OO + a_1 • w) * (fderiv ℝ f (OO + a_1 • w)) w ∂sg) + ∫ (a_1 : ℝ) in Ioo 0 LL, (c.mu * a_1 ^ 2 + C * a - (3 / 2 * c.P 0 - 1) * a ^ 2 * a_1 ^ 2 * ww a a_1 ^ 5) * ∫ (w : Space), f (OO + a_1 • w) ^ 2 ∂sg) + …
  simp only [integral_const_mul] at l
  --> l : 4 * π * ∫ (r : ℝ) in Ioo 0 LL, … * ∫ (a : Space), f (OO + r • a) ^ 2 ∂sg ≤ …
  simp (disch := fun_prop) only [cadd (μ := sg), integral_const_mul]
  --> ⊢ 0 ≤ ((4 * π * ∫ (r : ℝ) in Ioo 0 LL, c.P r * ww a r * ∫ (a : Space), A r a ∂sg + … * ∫ (a : Space), f (OO + r • a) * (fderiv ℝ f (OO + r • a)) a ∂sg) + …) + c.s LL / (4 * π) * ((4 * π * ∫ (r : ℝ) in Ioo 0 LL, r ^ 2 * c.X r * ∫ (a : Space), f (OO + r • a) ∂sg) * (4 * π * ∫ (r : ℝ) in Ioo 0 LL, r ^ 2 * c.X r * ∫ (a : Space), f (OO + r • a) ∂sg))
  rw [show ∀ x : ℝ, c.s LL/(4*π)*(4*π*x*(4*π*x)) = 4*π*c.s LL*x^2 from fun x => by field_simp]
  --> ⊢ 0 ≤ … + 4 * π * c.s LL * (∫ (r : ℝ) in Ioo 0 LL, …) ^ 2
  linarith only [l, mul_nonneg pi_pos.le R]
end
noncomputable section
set_option maxHeartbeats 1000000
open MeasureTheory Set Filter Real Topology
open Function
abbrev Cf := Fin 8 → Space
def D (f : Cf → ℝ) (i : Fin 8) (k : Fin 3) (x : Cf) : ℝ := fderiv ℝ f x (Pi.single i (ee k))
def kk (f : Cf → ℝ) (i : Fin 8) (x : Cf) : ℝ := ∑ k, D f i k x^2
def KK (f : Cf → ℝ) := ∑ i, ∫ x, kk f i x
def NN (f : Cf → ℝ) := ∫ x, f x^2
variable {f g : Cf → ℝ}
lemma kk0 (f i x) : 0 ≤ kk f i x := by unfold kk; /-> ⊢ 0 ≤ ∑ k, D f i k x ^ 2 -/ positivity
lemma NN0 (f) : 0 ≤ NN f := by unfold NN; /-> ⊢ 0 ≤ ∫ (x : Cf), f x ^ 2 -/ positivity
lemma kK (f i) : ∫ x, kk f i x ≤ KK f := Finset.single_le_sum (f := fun i => ∫ x, kk f i x) (fun i _ => integral_nonneg (kk0 f i)) (Finset.mem_univ i)
lemma KK0 (f) : 0 ≤ KK f := (integral_nonneg (kk0 f 0)).trans (kK f 0)
lemma Test.cD (h : Test f) (i k) : Continuous (D f i k) := h.c'.clm_apply continuous_const
macro "tint" h:term : tactic => `(tactic| (have := Test.c $h; have := Test.cD $h; exact Test.int $h (by (try simp only [kk]); fun_prop) (by intro x a b; simp [kk, D, a, b])))
lemma Test.ik (h : Test f) (i) : Integrable (fun x => kk f i x) := by tint h
lemma Test.i2 (h : Test f) : Integrable (fun x => f x^2) := by tint h
lemma Test.sl (h : Test f) (x : Cf) (i) : Test fun y => f (update x i y) :=
  ⟨h.s.comp (contDiff_update _ x i), h.k.comp_isClosedEmbedding (isClosedEmbedding_update x i)⟩
lemma Test.dsl (h : Test f) (x : Cf) (i y k) : fderiv ℝ (fun y => f (update x i y)) y (ee k) = D f i k (update x i y) := by
  have : HasFDerivAt (fun y => f (update x i y)) _ y := (h.d _).comp y (hasFDerivAt_update x y)
  --> this : HasFDerivAt (fun y => f (update x i y)) (fderiv ℝ f (update x i y) ∘SL ContinuousLinearMap.pi (Pi.single i (ContinuousLinearMap.id ℝ Space))) y
  rw [this.fderiv, D, ContinuousLinearMap.comp_apply]; congr 1; ext1 j
  --> j : Fin 8
  --> ⊢ (ContinuousLinearMap.pi (Pi.single i (ContinuousLinearMap.id ℝ Space))) (ee k) j = Pi.single i (ee k) j
  by_cases e : j = i
  --> e : j = i
  · subst e; /-> this : HasFDerivAt (fun y => f (update x j y)) (fderiv ℝ f (update x j y) ∘SL ContinuousLinearMap.pi (Pi.single j (ContinuousLinearMap.id ℝ Space))) y  ⊢ (ContinuousLinearMap.pi (Pi.single j (ContinuousLinearMap.id ℝ Space))) (ee k) j = Pi.single j (ee k) j -/ simp
  --> e : ¬j = i
  · simp [e]
lemma slice (i : Fin 8) (h : Integrable f) (p : ∀ x, 0 ≤ ∫ y, f (update x i y)) : 0 ≤ ∫ x, f x := by
  have m := (volume_preserving_piFinSuccAbove (fun _ : Fin 8 => Space) i).symm
  --> m : MeasurePreserving (⇑(MeasurableEquiv.piFinSuccAbove (fun x => Space) i).symm) volume volume
  rw [← m.integral_comp', Measure.volume_eq_prod, integral_prod_symm _ (by exact m.integrable_comp_of_integrable h)]
  --> ⊢ 0 ≤ ∫ (y : Fin 7 → Space) (x : Space), f ((MeasurableEquiv.piFinSuccAbove (fun x => Space) i).symm (x, y))
  refine integral_nonneg fun z => ?_
  --> z : Fin 7 → Space
  --> ⊢ 0 z ≤ ∫ (x : Space), f ((MeasurableEquiv.piFinSuccAbove (fun x => Space) i).symm (x, z))
  have := p (Fin.insertNth i 0 z)
  --> this : 0 ≤ ∫ (y : Space), f (update (i.insertNth 0 z) i y)
  simp only [Fin.update_insertNth] at this; /-> this : 0 ≤ ∫ (y : Space), f (i.insertNth y z) -/ exact this
lemma hardy (h : Test f) (i) (c : Cf → Space) (hc : Continuous c) (u : ∀ x y, c (update x i y) = c x) :
    Integrable (fun x => f x^2/‖x i-c x‖^2) ∧ ∫ x, f x^2/‖x i-c x‖^2 ≤ 4*KK f := by
  have := h.c; have := h.cD
  --> this✝ : Continuous f;  this : ∀ (i : Fin 8) (k : Fin 3), Continuous (D f i k)
  have ik := (h.ik i).const_mul 4
  --> ik : Integrable (fun x => 4 * kk f i x) volume
  have l : ∫⁻ x, .ofReal (f x^2/‖x i-c x‖^2) ≤ ∫⁻ x, .ofReal (4*kk f i x) := by
    refine lintegral_le_of_lmarginal_le {i} (by fun_prop) (by unfold kk; fun_prop) fun x => ?_
    --> x : Fin 8 → Space  ⊢ (∫⋯∫⁻_{i}, fun x => …) x ≤ (∫⋯∫⁻_{i}, fun x => ENNReal.ofReal (4 * kk f i x)) x
    simp only [lmarginal_singleton, u, update_self, kk, ← h.dsl]
    --> ⊢ ∫⁻ (xᵢ : Space), ENNReal.ofReal (f (update x i xᵢ) ^ 2 / ‖xᵢ - c x‖ ^ 2) ≤ ∫⁻ (xᵢ : Space), ENNReal.ofReal (4 * ∑ x_1, (fderiv ℝ (fun y => f (update x i y)) xᵢ) (ee x_1) ^ 2)
    have s := h.sl x i
    --> s : Test fun y => f (update x i y)
    have := s.c'
    --> this : Continuous (fderiv ℝ fun y => f (update x i y))
    rw [← ofReal_integral_eq_lintegral_ofReal (hardy3 s _).1 (.of_forall fun _ => by positivity), ← ofReal_integral_eq_lintegral_ofReal (s.int (by fun_prop) (by simp +contextual)) (.of_forall fun _ => by positivity), integral_const_mul]
    --> ⊢ ENNReal.ofReal (∫ (x_1 : Space), f (update x i x_1) ^ 2 / ‖x_1 - c x‖ ^ 2) ≤ ENNReal.ofReal (4 * ∫ (a : Space), ∑ x_1, (fderiv ℝ (fun y => f (update x i y)) a) (ee x_1) ^ 2 ∂volume)
    exact ENNReal.ofReal_le_ofReal (hardy3 s _).2
  have I : Integrable (fun x => f x^2/‖x i-c x‖^2) := ⟨Measurable.aestronglyMeasurable (by fun_prop), (hasFiniteIntegral_iff_ofReal (.of_forall fun _ => by positivity)).2 (l.trans_lt ik.lintegral_lt_top)⟩
  rw [← ofReal_integral_eq_lintegral_ofReal I (.of_forall fun _ => by positivity), ← ofReal_integral_eq_lintegral_ofReal ik (.of_forall fun _ => by unfold kk; positivity), ENNReal.ofReal_le_ofReal_iff (by unfold kk; positivity), integral_const_mul] at l
  --> l : ∫ (x : Cf), f x ^ 2 / ‖x i - c x‖ ^ 2 ≤ 4 * ∫ (a : Cf), kk f i a
  exact ⟨I, by linarith [kK f i]⟩
def FB (U : Cf → ℝ) := ∀ e > 0, ∃ C, 0 ≤ C ∧ ∀ f, Test f → Integrable (fun x => U x*f x^2) ∧ |∫ x, U x*f x^2| ≤ e*KK f+C*NN f
lemma FB.i {U} (u : FB U) (h : Test f) : Integrable (fun x => U x*f x^2) := ((u 1 one_pos).choose_spec.2 f h).1
lemma FB.const (c : ℝ) : FB fun _ => c := fun e p => ⟨|c|, abs_nonneg _, fun f h => ⟨h.i2.const_mul _, by
  --> ⊢ |∫ (x : Cf), (fun x => c) x * f x ^ 2| ≤ e * KK f + |c| * NN f
  rw [integral_const_mul, ← NN, abs_mul, abs_of_nonneg (NN0 f)]; /-> ⊢ |c| * NN f ≤ e * KK f + |c| * NN f -/ nlinarith [KK0 f]⟩⟩
lemma FB.add {U V} (u : FB U) (v : FB V) : FB fun x => U x+V x := fun e p => by
  --> ⊢ ∃ C, 0 ≤ C ∧ ∀ (f : Cf → ℝ), Test f → Integrable (fun x => (fun x => U x + V x) x * f x ^ 2) volume ∧ |∫ (x : Cf), (fun x => U x + V x) x * f x ^ 2| ≤ e * KK f + C * NN f
  obtain ⟨A,a0,a⟩ := u (e/2) (by positivity); obtain ⟨B,b0,b⟩ := v (e/2) (by positivity)
  --> A : ℝ;  a0 : 0 ≤ A
  --> a : ∀ (f : Cf → ℝ), Test f → Integrable (fun x => U x * f x ^ 2) volume ∧ |∫ (x : Cf), U x * f x ^ 2| ≤ e / 2 * KK f + A * NN f
  --> B : ℝ;  b0 : 0 ≤ B
  --> b : ∀ (f : Cf → ℝ), Test f → Integrable (fun x => V x * f x ^ 2) volume ∧ |∫ (x : Cf), V x * f x ^ 2| ≤ e / 2 * KK f + B * NN f
  refine ⟨A+B, by positivity, fun f h => ?_⟩
  --> f : Cf → ℝ;  h : Test f  ⊢ … ∧ … ≤ e * KK f + (A + B) * NN f
  simp only [add_mul, integral_add (u.i h) (v.i h)]
  --> ⊢ Integrable (fun x => U x * f x ^ 2 + V x * f x ^ 2) volume ∧ |(∫ (a : Cf), U a * f a ^ 2) + ∫ (a : Cf), V a * f a ^ 2| ≤ e * KK f + (A * NN f + B * NN f)
  exact ⟨(u.i h).add (v.i h), (abs_add_le _ _).trans (by linarith [(a f h).2, (b f h).2])⟩
lemma FB.mul {U} (u : FB U) (c : ℝ) (z : c ≠ 0 := by norm_num) : FB fun x => c*U x := fun e p => by
  --> ⊢ ∃ C, 0 ≤ C ∧ ∀ (f : Cf → ℝ), Test f → Integrable (fun x => (fun x => c * U x) x * f x ^ 2) volume ∧ |∫ (x : Cf), (fun x => c * U x) x * f x ^ 2| ≤ e * KK f + C * NN f
  obtain ⟨A,a0,a⟩ := u (e/|c|) (by positivity)
  --> A : ℝ;  a0 : 0 ≤ A
  --> a : ∀ (f : Cf → ℝ), Test f → Integrable (fun x => U x * f x ^ 2) volume ∧ |∫ (x : Cf), U x * f x ^ 2| ≤ e / |c| * KK f + A * NN f
  refine ⟨|c| * A, by positivity, fun f h => ?_⟩
  --> f : Cf → ℝ;  h : Test f  ⊢ … ∧ … ≤ e * KK f + |c| * A * NN f
  simp only [mul_assoc, integral_const_mul, abs_mul]
  --> ⊢ Integrable (fun x => c * (U x * f x ^ 2)) volume ∧ |c| * |∫ (a : Cf), U a * f a ^ 2| ≤ e * KK f + |c| * (A * NN f)
  exact ⟨(u.i h).const_mul _, (mul_le_mul_of_nonneg_left (a f h).2 (abs_nonneg c)).trans_eq (by field_simp)⟩
lemma FB.sum {U : Fin 8 → Cf → ℝ} (u : ∀ i, FB (U i)) (s : Finset _) : FB fun x => ∑ i ∈ s, U i x := by
  induction s using Finset.induction with
  --> ⊢ FB fun x => ∑ i ∈ ∅, U i x
  | empty => exact .const 0
  --> a : Fin 8;  h : a ∉ s;  k : FB fun x => ∑ i ∈ s, U i x  ⊢ FB fun x => ∑ i ∈ insert a s, U i x
  | insert a s h k => simpa only [Finset.sum_insert h] using (u a).add k
lemma FB.cou (i) (c : Cf → Space) (hc : Continuous c) (u : ∀ x y, c (update x i y) = c x) : FB fun x => 1/‖x i-c x‖ := fun e p => ⟨1/e, by positivity, fun f h => by
  --> ⊢ Integrable (fun x => (fun x => 1 / ‖x i - c x‖) x * f x ^ 2) volume ∧ |∫ (x : Cf), (fun x => 1 / ‖x i - c x‖) x * f x ^ 2| ≤ e * KK f + 1 / e * NN f
  obtain ⟨a,b⟩ := hardy h i c hc u
  --> a : Integrable (fun x => f x ^ 2 / ‖x i - c x‖ ^ 2) volume
  --> b : ∫ (x : Cf), f x ^ 2 / ‖x i - c x‖ ^ 2 ≤ 4 * KK f
  have := h.c
  --> this : Continuous f
  have I := (a.const_mul (e/4)).fun_add (h.i2.const_mul (1/e))
  --> I : Integrable (fun i_1 => e / 4 * (f i_1 ^ 2 / ‖i_1 i - c i_1‖ ^ 2) + 1 / e * f i_1 ^ 2) volume
  have l : ∀ᵐ x : Cf, ‖1/‖x i-c x‖*f x^2‖ ≤ e/4*(f x^2/‖x i-c x‖^2)+1/e*f x^2 := .of_forall fun x => by
    --> x : Cf  ⊢ ‖1 / ‖x i - c x‖ * f x ^ 2‖ ≤ e / 4 * (f x ^ 2 / ‖x i - c x‖ ^ 2) + 1 / e * f x ^ 2
    rw [norm_of_nonneg (by positivity), ← mul_one_div (f x^2), ← one_div_pow]
    --> ⊢ 1 / ‖x i - c x‖ * f x ^ 2 ≤ e / 4 * (f x ^ 2 * (1 / ‖x i - c x‖) ^ 2) + 1 / e * f x ^ 2
    generalize 1/‖x i-c x‖ = z
    --> z : ℝ  ⊢ z * f x ^ 2 ≤ e / 4 * (f x ^ 2 * z ^ 2) + 1 / e * f x ^ 2
    rw [← sub_nonneg]; refine (show 0 ≤ (e*z/2-1)^2*f x^2/e by positivity).trans_eq ?_
    --> ⊢ (e * z / 2 - 1) ^ 2 * f x ^ 2 / e = e / 4 * (f x ^ 2 * z ^ 2) + 1 / e * f x ^ 2 - z * f x ^ 2
    field_simp; /-> ⊢ (e * z - 2) ^ 2 * f x ^ 2 * 4 = 2 ^ 2 * f x ^ 2 * (e ^ 2 * z ^ 2 + 4 - e * z * 4) -/ ring
  refine ⟨I.mono' (Measurable.aestronglyMeasurable (by fun_prop)) l, (norm_integral_le_of_norm_le I l).trans ?_⟩
  --> ⊢ ∫ (x : Cf), e / 4 * (f x ^ 2 / ‖x i - c x‖ ^ 2) + 1 / e * f x ^ 2 ≤ e * KK f + 1 / e * NN f
  rw [integral_add (a.const_mul _) (h.i2.const_mul _), integral_const_mul, integral_const_mul, NN]; /-> ⊢ (e / 4 * ∫ (a : Cf), f a ^ 2 / ‖a i - c a‖ ^ 2) + 1 / e * ∫ (a : Cf), f a ^ 2 ≤ e * KK f + 1 / e * ∫ (x : Cf), f x ^ 2 -/ nlinarith⟩
lemma fbv (i) : FB fun x => vv (x i) := ((FB.cou i (fun _ => NA) continuous_const (by simp)).mul 11).add ((FB.cou i (fun _ => OO) continuous_const (by simp)).mul 8)
def MM := molecule 8 5 nuclei
def VV (E : ℝ) (x : Cf) : ℝ := (∑ i, ∑ j, 1/‖x i-x j‖) + (-2)*(∑ i, vv (x i)) + 2*(nuclearRepulsion nuclei-E)
lemma fbV (E) : FB (VV E) := by
  refine ((FB.sum (fun i => FB.sum (fun j => ?_) _) _).add ((FB.sum fbv _).mul (-2))).add (.const _)
  --> i j : Fin 8  ⊢ FB fun x => 1 / ‖x i - x j‖
  by_cases e : j = i
  --> e : j = i
  · simpa [e] using FB.const 0
  --> e : ¬j = i
  · exact .cou i (· j) (by fun_prop) (by simp [e])
lemma eV (E x) : VV E x = 2*(MM.potential x-E) := by
  have a : ∀ i j, 1/‖x i-x j‖ = (if j < i then 1/‖x i-x j‖ else 0)+(if i < j then 1/‖x j-x i‖ else 0) := fun i j => by
    --> i j : Fin 8
    --> ⊢ 1 / ‖x i - x j‖ = (if j < i then 1 / ‖x i - x j‖ else 0) + if i < j then 1 / ‖x j - x i‖ else 0
    rcases lt_trichotomy i j with h | h | h
    --> h : i < j
    · simp [h, h.not_gt, norm_sub_rev]
    --> h : i = j
    · simp [h]
    --> h : j < i
    · simp [h, h.not_gt]
  have b : ∑ i, ∑ j, 1/‖x i-x j‖ = 2*∑ i, ∑ j ∈ Finset.Iio i, 1/‖x i-x j‖ := by
    conv_lhs => enter [2,i,2,j]; rw [a]
    --> ⊢ ∑ i, ∑ j, ((if j < i then 1 / ‖x i - x j‖ else 0) + if i < j then 1 / ‖x j - x i‖ else 0) = 2 * ∑ i, ∑ j < i, 1 / ‖x i - x j‖
    simp only [Finset.sum_add_distrib]
    --> ⊢ ((∑ x_1, ∑ x_2, if x_2 < x_1 then 1 / ‖x x_1 - x x_2‖ else 0) + ∑ x_1, ∑ x_2, if x_1 < x_2 then 1 / ‖x x_2 - x x_1‖ else 0) = 2 * ∑ i, ∑ j < i, 1 / ‖x i - x j‖
    rw [Finset.sum_comm (f := fun i j => if i < j then _ else _)]
    --> ⊢ (… + ∑ y, ∑ x_1, if x_1 < y then 1 / ‖x y - x x_1‖ else 0) = 2 * ∑ i, ∑ j < i, 1 / ‖x i - x j‖
    simp only [← Finset.sum_filter, Finset.filter_gt_eq_Iio]; /-> ⊢ ∑ x_1, ∑ x_2 < x_1, 1 / ‖x x_1 - x x_2‖ + ∑ x_1, ∑ x_2 < x_1, 1 / ‖x x_1 - x x_2‖ = 2 * ∑ x_1, ∑ x_2 < x_1, 1 / ‖x x_1 - x x_2‖ -/ ring
  have c : ∀ y : Space, (nuclei.map fun n => n.1/‖y-n.2‖).sum = vv y := fun y => by simp [nuclei, vv, NA, OO, div_eq_mul_inv]
  simp only [VV, b, MM, molecule, coulomb, c, Finset.sum_sub_distrib]; /-> ⊢ 2 * ∑ i, ∑ j < i, 1 / ‖x i - x j‖ + -2 * ∑ i, vv (x i) + 2 * (nuclearRepulsion nuclei - E) = 2 * (∑ i, ∑ j < i, 1 / ‖x i - x j‖ - ∑ i, vv (x i) + nuclearRepulsion nuclei - E) -/ ring
def qq (E : ℝ) (f : Cf → ℝ) (x : Cf) := ∑ i, kk f i x + VV E x*f x^2
lemma Test.iq (h : Test f) (E) : Integrable (fun x => qq E f x) := (integrable_finset_sum _ fun i _ => h.ik i).add ((fbV E).i h)
lemma Test.eq (h : Test f) (E) : ∫ x, qq E f x = KK f+∫ x, VV E x*f x^2 := by
  unfold qq; rw [integral_add (integrable_finset_sum _ fun i _ => h.ik i) ((fbV E).i h), integral_finset_sum _ fun i _ => h.ik i]; /-> ⊢ (∑ i, ∫ (a : Cf), kk f i a) + ∫ (a : Cf), VV E a * f a ^ 2 = KK f + ∫ (x : Cf), VV E x * f x ^ 2 -/ rfl
lemma Test.en (h : Test f) (E) : MM.energy f = 1/2*(∫ x, qq E f x)+E*NN f := by
  rw [NN, ← integral_const_mul, ← integral_const_mul, ← integral_add ((h.iq E).const_mul _) (h.i2.const_mul _), Particles.energy]
  --> ⊢ ∫ (x : Fin 8 → Space), kinetic MM.mass f x + MM.potential x * f x ^ 2 = ∫ (a : Cf), 1 / 2 * qq E f a + E * f a ^ 2
  congr 1; ext x
  --> x : Fin 8 → Space  ⊢ kinetic MM.mass f x + MM.potential x * f x ^ 2 = 1 / 2 * qq E f x + E * f x ^ 2
  simp only [qq, eV, kinetic, kk, D, ee, show ∀ i, MM.mass i = 1 from fun _ => rfl, ← Finset.sum_div]; /-> ⊢ (∑ i, ∑ i_1, (fderiv ℝ f x) (Pi.single i (EuclideanSpace.single i_1 1)) ^ 2) / (2 * 1) + MM.potential x * f x ^ 2 = 1 / 2 * (∑ i, ∑ k, (fderiv ℝ f x) (Pi.single i (EuclideanSpace.single k 1)) ^ 2 + 2 * (MM.potential x - E) * f x ^ 2) + E * f x ^ 2 -/ ring
lemma coer (E) : ∃ C, 0 ≤ C ∧ ∀ f, Test f → KK f/2-C*NN f ≤ ∫ x, qq E f x ∧ ∫ x, qq E f x ≤ 2*KK f+C*NN f := by
  obtain ⟨C,c,k⟩ := fbV E (1/2) (by norm_num)
  --> C : ℝ;  c : 0 ≤ C
  --> k : ∀ (f : Cf → ℝ), Test f → Integrable (fun x => VV E x * f x ^ 2) volume ∧ |∫ (x : Cf), VV E x * f x ^ 2| ≤ 1 / 2 * KK f + C * NN f
  refine ⟨C,c,fun f h => ?_⟩
  --> f : Cf → ℝ;  h : Test f
  have := abs_le.1 (k f h).2
  --> this : -(1 / 2 * KK f + C * NN f) ≤ ∫ (x : Cf), VV E x * f x ^ 2 ∧ ∫ (x : Cf), VV E x * f x ^ 2 ≤ 1 / 2 * KK f + C * NN f
  rw [h.eq]; /-> ⊢ KK f / 2 - C * NN f ≤ KK f + ∫ (x : Cf), VV E x * f x ^ 2 ∧ KK f + ∫ (x : Cf), VV E x * f x ^ 2 ≤ 2 * KK f + C * NN f -/ constructor <;> linarith [KK0 f]
def E0 := MM.groundEnergy
abbrev Sm (f : Cf → ℝ) := ContDiff ℝ (⊤ : ℕ∞) f
lemma Test.mul (h : Test f) (s : Sm g) : Test fun x => g x*f x := ⟨ContDiff.mul s h.s, h.k.mul_left⟩
lemma Dmul (s : Sm g) (h : Sm f) (i k x) : D (fun x => g x*f x) i k x = g x*D f i k x+f x*D g i k x := by
  simp [D, fderiv_fun_mul (s.differentiable (by simp) x) (h.differentiable (by simp) x)]
lemma Dc (c : ℝ) (i k x) : D (fun _ => c) i k x = 0 := by simp [D]
lemma qmul (h : Test f) (E c x) : qq E (fun x => c*f x) x = c^2*qq E f x := by
  simp only [qq, kk, Dmul contDiff_const h.s, Dc, mul_zero, add_zero, mul_pow, ← Finset.mul_sum]; /-> ⊢ c ^ 2 * ∑ i, ∑ i_1, D f i i_1 x ^ 2 + VV E x * (c ^ 2 * f x ^ 2) = c ^ 2 * (∑ i, ∑ k, D f i k x ^ 2 + VV E x * f x ^ 2) -/ ring
lemma qpos (h : Test f) (p : Pauli 5 f) : 0 ≤ ∫ x, qq E0 f x := by
  rcases (NN0 f).eq_or_lt with z | z
  --> z : 0 = NN f
  · obtain ⟨C,-,k⟩ := coer E0
    --> C : ℝ
    --> k : ∀ (f : Cf → ℝ), Test f → KK f / 2 - C * NN f ≤ ∫ (x : Cf), qq E0 f x ∧ ∫ (x : Cf), qq E0 f x ≤ 2 * KK f + C * NN f
    have := (k f h).1; rw [← z] at this; /-> this : KK f / 2 - C * 0 ≤ ∫ (x : Cf), qq E0 f x -/ linarith [KK0 f]
  --> z : 0 < NN f
  have t := h.mul (contDiff_const (c := (√(NN f))⁻¹))
  --> t : Test fun x => (√(NN f))⁻¹ * f x
  have n : NN (fun x => (√(NN f))⁻¹*f x) = 1 := by
    rw [NN]; simp only [mul_pow, integral_const_mul, inv_pow, sq_sqrt z.le]; /-> ⊢ (NN f)⁻¹ * ∫ (a : Cf), f a ^ 2 = 1 -/ exact inv_mul_cancel₀ z.ne'
  have : E0 ≤ MM.energy (fun x => (√(NN f))⁻¹*f x) := by
    refine csInf_le ?_ ⟨_, ⟨t.s,t.k,fun i j a b x => by simp [p i j a b x],n⟩,rfl⟩
    --> ⊢ BddBelow (MM.energy '' {ψ | MM.IsState ψ})
    obtain ⟨C,-,k⟩ := coer 0
    --> C : ℝ
    --> k : ∀ (f : Cf → ℝ), Test f → KK f / 2 - C * NN f ≤ ∫ (x : Cf), qq 0 f x ∧ ∫ (x : Cf), qq 0 f x ≤ 2 * KK f + C * NN f
    refine ⟨-C/2, ?_⟩
    --> ⊢ -C / 2 ∈ lowerBounds (MM.energy '' {ψ | MM.IsState ψ})
    rintro _ ⟨g,⟨a,b,-,c⟩,rfl⟩
    --> g : (Fin 8 → Space) → ℝ;  a : ContDiff ℝ (↑⊤) g;  b : HasCompactSupport g
    --> c : ∫ (x : Fin 8 → Space), g x ^ 2 = 1  ⊢ -C / 2 ≤ MM.energy g
    have := (k g ⟨a,b⟩).1
    --> this : KK g / 2 - C * NN g ≤ ∫ (x : Cf), qq 0 g x
    rw [NN, c] at this; rw [Test.en ⟨a,b⟩ 0]; /-> this : KK g / 2 - C * 1 ≤ ∫ (x : Cf), qq 0 g x  ⊢ -C / 2 ≤ (1 / 2 * ∫ (x : Cf), qq 0 g x) + 0 * NN g -/ linarith [KK0 g]
  rw [t.en E0, n] at this
  --> this : E0 ≤ (1 / 2 * ∫ (x : Cf), qq E0 (fun x => (√(NN f))⁻¹ * f x) x) + E0 * 1
  simp only [qmul h, integral_const_mul] at this
  --> this : E0 ≤ 1 / 2 * ((√(NN f))⁻¹ ^ 2 * ∫ (a : Cf), qq E0 f a) + E0 * 1
  exact nonneg_of_mul_nonneg_right (a := (√(NN f))⁻¹^2) (by linarith) (by positivity)

def pe (s : Equiv.Perm (Fin 8)) : Cf ≃L[ℝ] Cf := (LinearEquiv.funCongrLeft ℝ Space s).toContinuousLinearEquiv
lemma Test.pe (h : Test f) (s : Equiv.Perm (Fin 8)) : Test fun x : Cf => f (x ∘ s) := ⟨h.s.comp (_root_.pe s).contDiff, h.k.comp_homeomorph (_root_.pe s).toHomeomorph⟩
lemma Dpe (h : Test f) (s : Equiv.Perm (Fin 8)) (i k x) : D (fun x => f (x ∘ s)) (s i) k x = D f i k (x ∘ s) := by
  have : HasFDerivAt (fun x : Cf => f (x ∘ s)) _ x := (h.d (x ∘ s)).comp x (pe s).hasFDerivAt
  --> this : HasFDerivAt (fun x => f (x ∘ ⇑s)) (fderiv ℝ f (x ∘ ⇑s) ∘SL ↑(pe s)) x
  rw [D, this.fderiv, D, ContinuousLinearMap.comp_apply]; congr 1; ext1 j
  --> j : Fin 8  ⊢ ↑(pe s) (Pi.single (s i) (ee k)) j = Pi.single i (ee k) j
  change (Pi.single (s i) (ee k) : Cf) (s j) = _
  --> ⊢ Pi.single (s i) (ee k) (s j) = Pi.single i (ee k) j
  simp [Pi.single_apply]
lemma qpe (h : Test f) (s : Equiv.Perm (Fin 8)) (E) : ∫ x, qq E (fun x => f (x ∘ s)) x = ∫ x, qq E f x := by
  rw [← (volume_preserving_arrowCongr' s.symm (MeasurableEquiv.refl Space) (.id _)).integral_comp' (qq E f)]
  --> ⊢ … = ∫ (x : Fin 8 → Space), qq E f ((MeasurableEquiv.arrowCongr' (Equiv.symm s) (MeasurableEquiv.refl Space)) x) ∂volume
  congr 1; ext x
  --> x : Cf  ⊢ qq E (fun x => f (x ∘ ⇑s)) x = …
  change _ = qq E f (x ∘ s)
  --> ⊢ qq E (fun x => f (x ∘ ⇑s)) x = qq E f (x ∘ ⇑s)
  unfold qq; rw [← Equiv.sum_comp s]; simp only [kk, Dpe h, VV, comp_apply]
  --> ⊢ ∑ i, ∑ x_1, D f i x_1 (x ∘ ⇑s) ^ 2 + (∑ i, ∑ j, 1 / ‖x i - x j‖ + -2 * ∑ i, vv (x i) + 2 * (nuclearRepulsion nuclei - E)) * f (x ∘ ⇑s) ^ 2 = ∑ i, ∑ x_1, D f i x_1 (x ∘ ⇑s) ^ 2 + (∑ x_1, ∑ x_2, 1 / ‖x (s x_1) - x (s x_2)‖ + -2 * ∑ x_1, vv (x (s x_1)) + 2 * (nuclearRepulsion nuclei - E)) * f (x ∘ ⇑s) ^ 2
  rw [Equiv.sum_comp s (fun i => vv (x i)), ← Equiv.sum_comp s (fun i => ∑ j, 1/‖x i-x j‖)]
  --> ⊢ ∑ i, ∑ x_1, D f i x_1 (x ∘ ⇑s) ^ 2 + (∑ i, ∑ j, 1 / ‖x (s i) - x j‖ + -2 * ∑ i, vv (x i) + 2 * (nuclearRepulsion nuclei - E)) * f (x ∘ ⇑s) ^ 2 = ∑ i, ∑ x_1, D f i x_1 (x ∘ ⇑s) ^ 2 + (… + -2 * ∑ i, vv (x i) + 2 * (nuclearRepulsion nuclei - E)) * f (x ∘ ⇑s) ^ 2
  simp only [fun y => Equiv.sum_comp s (fun j => 1/‖y-x j‖)]
lemma disj (F : Fin 8 → Cf → ℝ) (h : ∀ j, Test (F j)) (d : ∀ x i j, x ∈ tsupport (F i) → x ∈ tsupport (F j) → i = j) (E) :
    Test (fun x => ∑ j, F j x) ∧ ∫ x, qq E (fun x => ∑ j, F j x) x = ∑ j, ∫ x, qq E (F j) x := by
  refine ⟨⟨ContDiff.sum fun j _ => (h j).s, .intro (isCompact_iUnion fun j => (h j).k) fun x n => Finset.sum_eq_zero fun j _ => image_eq_zero_of_notMem_tsupport fun k => n (mem_iUnion.2 ⟨j,k⟩)⟩, ?_⟩
  --> ⊢ ∫ (x : Cf), qq E (fun x => ∑ j, F j x) x = ∑ j, ∫ (x : Cf), qq E (F j) x
  rw [← integral_finset_sum _ fun j _ => (h j).iq E]; congr 1; ext x
  --> x : Cf  ⊢ qq E (fun x => ∑ j, F j x) x = ∑ i, qq E (F i) x
  obtain ⟨i,n⟩ : ∃ i, ∀ j, j ≠ i → x ∉ tsupport (F j) := by
    by_cases e : ∃ i, x ∈ tsupport (F i)
    --> e : ∃ i, x ∈ tsupport (F i)
    · exact e.imp fun i a j b c => b (d x j i c a)
    --> e : ¬∃ i, x ∈ tsupport (F i)
    · exact ⟨0, fun j _ c => e ⟨j,c⟩⟩
  have a := fun j k => image_eq_zero_of_notMem_tsupport (n j k)
  --> a : ∀ (j : Fin 8), j ≠ i → F j x = 0
  have b := fun j k => fderiv_of_notMem_tsupport ℝ (n j k)
  --> b : ∀ (j : Fin 8), j ≠ i → fderiv ℝ (F j) x = 0
  rw [Fintype.sum_eq_single i fun j k => by simp [qq, kk, D, a j k, b j k]]
  --> ⊢ qq E (fun x => ∑ j, F j x) x = qq E (F i) x
  simp only [qq, kk, D, fderiv_fun_sum fun j _ => ((h j).d x).differentiableAt, Fintype.sum_eq_single i a, Fintype.sum_eq_single i b]
def PX (i : Fin 8) (f : Cf → ℝ) := ∀ a b : Fin 8, a ≠ i → b ≠ i → a ≠ b → (a.val < 5 ↔ b.val < 5) → ∀ x, f (x ∘ Equiv.swap a b) = -f x
def sn (i j : Fin 8) : ℤ := if j = i then 1 else if (i.val < 5 ↔ j.val < 5) then -1 else 0
abbrev okp (i a b j c d : Fin 8) := c ≠ i ∧ d ≠ i ∧ c ≠ d ∧ (c.val < 5 ↔ d.val < 5) ∧ ∀ l, Equiv.swap a b (Equiv.swap i (Equiv.swap a b j) l) = Equiv.swap i j (Equiv.swap c d l)
set_option synthInstance.maxSize 2000 in
lemma comb : ∀ a b : Fin 8, a ≠ b → (a.val < 5 ↔ b.val < 5) → ∀ i j : Fin 8, (sn i j = 0 ∧ sn i (Equiv.swap a b j) = 0) ∨
    (sn i (Equiv.swap a b j) = -sn i j ∧ ∀ l, Equiv.swap a b (Equiv.swap i (Equiv.swap a b j) l) = Equiv.swap i j l) ∨
    (sn i (Equiv.swap a b j) = sn i j ∧ (okp i a b j a b ∨ okp i a b j (Equiv.swap i j a) (Equiv.swap i j b))) := by decide +kernel
lemma qfar (h : Test f) (i) (p : PX i f) (R : ℝ) (s : ∀ x ∈ tsupport f, ∀ j, R < ‖x j‖ ↔ j = i) : 0 ≤ ∫ x, qq E0 f x := by
  have u : ∀ j x, x ∈ tsupport (fun x : Cf => (sn i j : ℝ)*f (x ∘ Equiv.swap i j)) → ∀ l, R < ‖x l‖ ↔ l = j := fun j x k l => by
    --> j : Fin 8;  x : Cf;  k : x ∈ tsupport fun x => ↑(sn i j) * f (x ∘ ⇑(Equiv.swap i j));  l : Fin 8
    --> ⊢ R < ‖x l‖ ↔ l = j
    have := s (x ∘ Equiv.swap i j) (tsupport_comp_subset_preimage f (pe (Equiv.swap i j)).continuous (tsupport_mul_subset_right k)) (Equiv.swap i j l)
    --> this : R < ‖(x ∘ ⇑(Equiv.swap i j)) ((Equiv.swap i j) l)‖ ↔ (Equiv.swap i j) l = i
    simpa [Equiv.swap_apply_eq_iff] using this
  obtain ⟨t,e⟩ := disj (fun j x => (sn i j : ℝ)*f (x ∘ Equiv.swap i j)) (fun j => (h.pe _).mul contDiff_const) (fun x a b c d => (u b x d a).1 ((u a x c a).2 rfl)) E0
  --> t : Test fun x => ∑ j, ↑(sn i j) * f (x ∘ ⇑(Equiv.swap i j))
  --> e : ∫ (x : Cf), qq E0 (fun x => ∑ j, ↑(sn i j) * f (x ∘ ⇑(Equiv.swap i j))) x = ∑ j, ∫ (x : Cf), qq E0 (fun x => ↑(sn i j) * f (x ∘ ⇑(Equiv.swap i j))) x
  have := qpos t fun a b n k x => by
    --> a b : Fin 8;  n : a ≠ b;  k : ↑a < 5 ↔ ↑b < 5;  x : Fin 8 → Space
    --> ⊢ ∑ j, ↑(sn i j) * f ((x ∘ ⇑(Equiv.swap a b)) ∘ ⇑(Equiv.swap i j)) = -∑ j, ↑(sn i j) * f (x ∘ ⇑(Equiv.swap i j))
    rw [← Equiv.sum_comp (Equiv.swap a b), ← Finset.sum_neg_distrib]
    --> ⊢ ∑ i_1, ↑(sn i ((Equiv.swap a b) i_1)) * f ((x ∘ ⇑(Equiv.swap a b)) ∘ ⇑(Equiv.swap i ((Equiv.swap a b) i_1))) = ∑ x_1, -(↑(sn i x_1) * f (x ∘ ⇑(Equiv.swap i x_1)))
    refine Finset.sum_congr rfl fun j _ => ?_
    --> j : Fin 8;  x✝ : j ∈ Finset.univ
    --> ⊢ ↑(sn i ((Equiv.swap a b) j)) * f ((x ∘ ⇑(Equiv.swap a b)) ∘ ⇑(Equiv.swap i ((Equiv.swap a b) j))) = -(↑(sn i j) * f (x ∘ ⇑(Equiv.swap i j)))
    have o : ∀ c d, okp i a b j c d → f ((x ∘ Equiv.swap a b) ∘ Equiv.swap i (Equiv.swap a b j)) = -f (x ∘ Equiv.swap i j) := fun c d ⟨h1,h2,h3,h4,h5⟩ => by
      --> c d : Fin 8;  x✝ : okp i a b j c d;  h1 : c ≠ i;  h2 : d ≠ i;  h3 : c ≠ d;  h4 : ↑c < 5 ↔ ↑d < 5
      --> h5 : ∀ (l : Fin 8), (Equiv.swap a b) ((Equiv.swap i ((Equiv.swap a b) j)) l) = (Equiv.swap i j) ((Equiv.swap c d) l)
      --> ⊢ f ((x ∘ ⇑(Equiv.swap a b)) ∘ ⇑(Equiv.swap i ((Equiv.swap a b) j))) = -f (x ∘ ⇑(Equiv.swap i j))
      rw [← p c d h1 h2 h3 h4]; /-> ⊢ … = f ((x ∘ ⇑(Equiv.swap i j)) ∘ ⇑(Equiv.swap c d)) -/ simp only [comp_def, h5]
    rcases comb a b n k i j with ⟨c,d⟩ | ⟨c,d⟩ | ⟨c,d | d⟩
    --> c : sn i j = 0;  d : sn i ((Equiv.swap a b) j) = 0
    · simp [c,d]
    --> c : sn i ((Equiv.swap a b) j) = -sn i j
    --> d : ∀ (l : Fin 8), (Equiv.swap a b) ((Equiv.swap i ((Equiv.swap a b) j)) l) = (Equiv.swap i j) l
    · simp [c,d,comp_def]
    --> c : sn i ((Equiv.swap a b) j) = sn i j;  d : okp i a b j a b
    all_goals simp [c, o _ _ d]
  --> this : 0 ≤ ∫ (x : Cf), qq E0 (fun x => ∑ j, ↑(sn i j) * f (x ∘ ⇑(Equiv.swap i j))) x
  simp only [e, qmul (h.pe _), integral_const_mul, qpe h, ← Finset.sum_mul] at this
  --> this : 0 ≤ (∑ i_1, ↑(sn i i_1) ^ 2) * ∫ (x : Cf), qq E0 f x
  exact nonneg_of_mul_nonneg_right this (Finset.sum_pos' (fun _ _ => sq_nonneg _) ⟨i, by simp [sn]⟩)
lemma Vfar (x z : Cf) (i) (e : ∀ j, j ≠ i → z j = x j) {t : ℝ} (t0 : 0 ≤ t) (h : ∀ j, j ≠ i → 1/‖z i-x j‖ ≤ t) (E) : VV E z ≤ VV E x+2*vv (x i)+64*t := by
  have a : ∑ a, ∑ b, 1/‖z a-z b‖ ≤ ∑ a, ∑ b, (1/‖x a-x b‖+t) := Finset.sum_le_sum fun a _ => Finset.sum_le_sum fun b _ => by
    --> a : Fin 8;  x✝¹ : a ∈ Finset.univ;  b : Fin 8;  x✝ : b ∈ Finset.univ
    --> ⊢ 1 / ‖z a - z b‖ ≤ 1 / ‖x a - x b‖ + t
    have : 0 ≤ 1/‖x a-x b‖ := by positivity
    by_cases p : a = i <;> by_cases q : b = i
    --> p : a = i;  q : b = i
    · simpa [p,q]
    --> p : a = i;  q : ¬b = i
    · subst p; rw [e b q]; /-> e : ∀ (j : Fin 8), j ≠ a → z j = x j;  h : ∀ (j : Fin 8), j ≠ a → 1 / ‖z a - x j‖ ≤ t;  q : ¬b = a  ⊢ 1 / ‖z a - x b‖ ≤ 1 / ‖x a - x b‖ + t -/ linarith [h b q]
    --> p : ¬a = i;  q : b = i
    · subst q; rw [e a p, norm_sub_rev]; /-> e : ∀ (j : Fin 8), j ≠ b → z j = x j;  h : ∀ (j : Fin 8), j ≠ b → 1 / ‖z b - x j‖ ≤ t;  p : ¬a = b  ⊢ 1 / ‖z b - x a‖ ≤ 1 / ‖x a - x b‖ + t -/ linarith [h a p]
    --> p : ¬a = i;  q : ¬b = i
    · rw [e a p, e b q]; /-> ⊢ 1 / ‖x a - x b‖ ≤ 1 / ‖x a - x b‖ + t -/ linarith
  have b := Fintype.sum_eq_single (f := fun j => vv (z j)-vv (x j)) i fun j k => by simp [e j k]
  --> b : ∑ x_1, (vv (z x_1) - vv (x x_1)) = vv (z i) - vv (x i)
  have : 0 ≤ vv (z i) := by unfold vv; /-> ⊢ 0 ≤ 11 * (1 / ‖z i - NA‖) + 8 * (1 / ‖z i - OO‖) -/ positivity
  simp only [Finset.sum_add_distrib, Finset.sum_sub_distrib, Finset.sum_const, Finset.card_fin, nsmul_eq_mul] at a b
  --> a : ∑ a, ∑ b, 1 / ‖z a - z b‖ ≤ ∑ x_1, ∑ x_2, 1 / ‖x x_1 - x x_2‖ + ↑8 * (↑8 * t)
  --> b : ∑ x, vv (z x) - ∑ x_1, vv (x x_1) = vv (z i) - vv (x i)
  push_cast at a
  --> a : ∑ a, ∑ b, 1 / ‖z a - z b‖ ≤ ∑ x_1, ∑ x_2, 1 / ‖x x_1 - x x_2‖ + 8 * (8 * t)
  unfold VV; /-> ⊢ ∑ i, ∑ j, 1 / ‖z i - z j‖ + -2 * ∑ i, vv (z i) + 2 * (nuclearRepulsion nuclei - E) ≤ ∑ i, ∑ j, 1 / ‖x i - x j‖ + -2 * ∑ i, vv (x i) + 2 * (nuclearRepulsion nuclei - E) + 2 * vv (x i) + 64 * t -/ linarith
def rr (f : Cf → ℝ) (i) (x : Cf) := qq E0 f x-kk f i x+2*(vv (x i)*f x^2)
lemma Test.ir (h : Test f) (i) : Integrable (fun x => rr f i x) := ((h.iq _).sub (h.ik i)).add (((fbv i).i h).const_mul 2)
lemma lim0 {F : ℝ → ℝ} (h : Continuous F) (p : ∀ t, 0 < t → 0 ≤ F t) : 0 ≤ F 0 :=
  ge_of_tendsto (h.continuousWithinAt (s := Ioi 0)) (eventually_nhdsWithin_of_forall p)
lemma ion (h : Test f) (i) (p : PX i f) : 0 ≤ ∫ x, rr f i x := by
  suffices ∀ t : ℝ, 0 < t → 0 ≤ (∫ x, rr f i x)+t^2*(∫ x, kk f i x)+64*t*NN f by simpa using lim0 (by fun_prop) this
  intro t t0
  --> t : ℝ;  t0 : 0 < t
  obtain ⟨R,R0,hR⟩ := h.k.isCompact.isBounded.exists_pos_norm_le
  --> R : ℝ;  R0 : R > 0;  hR : ∀ x ∈ tsupport f, ‖x‖ ≤ R
  obtain ⟨b,hb⟩ := exists_norm_eq Space (show 0 ≤ R+t*R+1 by positivity)
  --> b : Space;  hb : ‖b‖ = R + t * R + 1
  let c : Fin 8 → ℝ := fun j => if j = i then t else 1
  let L : Cf ≃L[ℝ] Cf := (LinearEquiv.piCongrRight fun j => LinearEquiv.smulOfNeZero ℝ Space (c j) (by unfold c; split_ifs <;> positivity)).toContinuousLinearEquiv
  have eL : ∀ x j, L x j = c j • x j := fun _ _ => rfl
  clear_value L
  let T : Cf ≃ₜ Cf := L.toHomeomorph.trans (Homeomorph.addRight (Pi.single i b))
  have eT : ∀ x j, T x j = if j = i then t • x i+b else x j := fun x j => by
    --> x : Cf;  j : Fin 8  ⊢ T x j = if j = i then t • x i + b else x j
    change L x j+(Pi.single i b : Cf) j = _
    --> ⊢ L x j + Pi.single i b j = if j = i then t • x i + b else x j
    split_ifs with e <;> simp [eL,c,e]
  have g : Test fun x => f (T x) := ⟨h.s.comp (L.contDiff.add contDiff_const), h.k.comp_homeomorph T⟩
  have dg : ∀ j k x, D (fun x => f (T x)) j k x = c j*D f j k (T x) := fun j k x => by
    --> j : Fin 8;  k : Fin 3;  x : Cf  ⊢ D (fun x => f (T x)) j k x = c j * D f j k (T x)
    have : HasFDerivAt (fun x => f (T x)) _ x := (h.d (T x)).comp x (show HasFDerivAt T (L : Cf →L[ℝ] Cf) x from L.hasFDerivAt.add_const (Pi.single i b : Cf))
    --> this : HasFDerivAt (fun x => f (T x)) (fderiv ℝ f (T x) ∘SL ↑L) x
    rw [D, this.fderiv, D, ContinuousLinearMap.comp_apply, ← smul_eq_mul, ← map_smul]; congr 1; ext1 l
    --> l : Fin 8  ⊢ ↑L (Pi.single j (ee k)) l = (c j • Pi.single j (ee k)) l
    by_cases e : l = j <;> simp [eL,e]
  have s : ∀ x, T x ∈ tsupport f → R+1/t ≤ ‖x i‖ ∧ ∀ j, j ≠ i → ‖x j‖ ≤ R := fun x k => by
    --> x : Cf;  k : T x ∈ tsupport f  ⊢ R + 1 / t ≤ ‖x i‖ ∧ ∀ (j : Fin 8), j ≠ i → ‖x j‖ ≤ R
    have a := fun j => (norm_le_pi_norm _ j).trans (hR _ k)
    --> a : ∀ (j : Fin 8), ‖T x j‖ ≤ R
    refine ⟨?_, fun j e => by simpa [eT,e] using a j⟩
    --> ⊢ R + 1 / t ≤ ‖x i‖
    have a := a i; rw [eT, if_pos rfl] at a
    --> a : ‖t • x i + b‖ ≤ R
    have := norm_sub_le (t • x i+b) (t • x i)
    --> this : ‖t • x i + b - t • x i‖ ≤ ‖t • x i + b‖ + ‖t • x i‖
    rw [add_sub_cancel_left, norm_smul, norm_of_nonneg t0.le] at this
    --> this : ‖b‖ ≤ ‖t • x i + b‖ + t * ‖x i‖
    field_simp; /-> ⊢ R * t + 1 ≤ t * ‖x i‖ -/ linarith
  have t1 : 0 < 1/t := by positivity
  have Q := qfar g i (fun a b h1 h2 h3 h4 x => by
      --> hb : ‖b✝‖ = R + t * R + 1;  eT : ∀ (x : Cf) (j : Fin 8), T x j = if j = i then t • x i + b✝ else x j
      --> a b : Fin 8;  h1 : a ≠ i;  h2 : b ≠ i;  h3 : a ≠ b;  h4 : ↑a < 5 ↔ ↑b < 5;  x : Fin 8 → Space
      --> ⊢ f (T (x ∘ ⇑(Equiv.swap a b))) = -f (T x)
      rw [← p a b h1 h2 h3 h4]; congr 1; ext1 j
      --> j : Fin 8  ⊢ T (x ∘ ⇑(Equiv.swap a b)) j = (T x ∘ ⇑(Equiv.swap a b)) j
      simp [eT, Equiv.swap_apply_eq_iff, Equiv.swap_apply_of_ne_of_ne h1.symm h2.symm]) R fun x k j => by
    --> x : Cf;  k : x ∈ tsupport fun x => f (T x);  j : Fin 8  ⊢ R < ‖x j‖ ↔ j = i
    obtain ⟨u,v⟩ := s x (tsupport_comp_subset_preimage f T.continuous k)
    --> u : R + 1 / t ≤ ‖x i‖;  v : ∀ (j : Fin 8), j ≠ i → ‖x j‖ ≤ R
    exact ⟨fun l => by_contra fun e => (v j e).not_gt l, fun e => by rw [e]; /-> e : j = i  ⊢ R < ‖x i‖ -/ linarith⟩
  --> Q : 0 ≤ ∫ (x : Cf), qq E0 (fun x => f (T x)) x
  have i1 := (h.ir i).fun_add ((h.ik i).const_mul (t^2))
  --> i1 : Integrable (fun i_1 => rr f i i_1 + t ^ 2 * kk f i i_1) volume
  have I := i1.fun_add (h.i2.const_mul (64*t))
  --> I : Integrable (fun i_1 => rr f i i_1 + t ^ 2 * kk f i i_1 + 64 * t * f i_1 ^ 2) volume
  obtain ⟨d,d0,m⟩ : ∃ d : NNReal, 0 < d ∧ Measure.map T volume = d • volume := by
    have : (volume : Measure Cf).IsAddHaarMeasure := Measure.pi.isAddHaarMeasure _
    have : (Measure.map L volume).IsAddHaarMeasure := L.isAddHaarMeasure_map _
    refine ⟨_, Measure.addHaarScalarFactor_pos_of_isAddHaarMeasure (Measure.map L volume) volume, ?_⟩
    --> ⊢ Measure.map (⇑T) volume = (Measure.map (⇑L) volume).addHaarScalarFactor volume • volume
    change Measure.map ((· + (Pi.single i b : Cf)) ∘ L) _ = _
    --> ⊢ Measure.map ((fun x => x + Pi.single i b) ∘ ⇑L) volume = …
    rw [← Measure.map_map (by fun_prop) L.continuous.measurable, map_add_right_eq_self]
    --> ⊢ Measure.map (⇑L) volume = (Measure.map (⇑L) volume).addHaarScalarFactor volume • volume
    exact Measure.isAddLeftInvariant_eq_smul _ _
  have J := I.smul_measure_nnreal (c := d)
  --> J : Integrable (fun i_1 => rr f i i_1 + t ^ 2 * kk f i i_1 + 64 * t * f i_1 ^ 2) (d • volume)
  rw [← m, T.measurableEmbedding.integrable_map_iff] at J
  --> J : Integrable ((fun i_1 => rr f i i_1 + t ^ 2 * kk f i i_1 + 64 * t * f i_1 ^ 2) ∘ ⇑T) volume
  have l := Q.trans (integral_mono (g.iq E0) J fun x => by
    --> x : Cf
    --> ⊢ qq E0 (fun x => f (T x)) x ≤ ((fun i_1 => rr f i i_1 + t ^ 2 * kk f i i_1 + 64 * t * f i_1 ^ 2) ∘ ⇑T) x
    have a := Fintype.sum_eq_single (f := fun j => kk (fun x => f (T x)) j x-kk f j (T x)) i fun j e => by simp [kk,dg,c,e]
    --> a : ∑ x_1, (kk (fun x => f (T x)) x_1 x - kk f x_1 (T x)) = kk (fun x => f (T x)) i x - kk f i (T x)
    have b : kk (fun x => f (T x)) i x = t^2*kk f i (T x) := by simp [kk,dg,c,mul_pow,Finset.mul_sum]
    rw [Finset.sum_sub_distrib] at a
    --> a : ∑ x_1, kk (fun x => f (T x)) x_1 x - ∑ x_1, kk f x_1 (T x) = kk (fun x => f (T x)) i x - kk f i (T x)
    simp only [comp_apply, rr, qq]
    --> ⊢ ∑ i, kk (fun x => f (T x)) i x + VV E0 x * f (T x) ^ 2 ≤ ∑ i, kk f i (T x) + VV E0 (T x) * f (T x) ^ 2 - kk f i (T x) + 2 * (vv (T x i) * f (T x) ^ 2) + t ^ 2 * kk f i (T x) + 64 * t * f (T x) ^ 2
    by_cases k : f (T x) = 0
    --> k : f (T x) = 0
    · rw [k]; /-> ⊢ ∑ i, kk (fun x => f (T x)) i x + VV E0 x * 0 ^ 2 ≤ ∑ i, kk f i (T x) + VV E0 (T x) * 0 ^ 2 - kk f i (T x) + 2 * (vv (T x i) * 0 ^ 2) + t ^ 2 * kk f i (T x) + 64 * t * 0 ^ 2 -/ linarith
    --> k : ¬f (T x) = 0
    obtain ⟨u,v⟩ := s x (subset_tsupport _ k)
    --> u : R + 1 / t ≤ ‖x i‖;  v : ∀ (j : Fin 8), j ≠ i → ‖x j‖ ≤ R
    have := Vfar (T x) x i (fun j e => by simp [eT,e]) t0.le (fun j e => by
      --> j : Fin 8;  e : j ≠ i  ⊢ 1 / ‖x i - T x j‖ ≤ t
      rw [eT, if_neg e]
      --> ⊢ 1 / ‖x i - x j‖ ≤ t
      exact (one_div_le_one_div_of_le t1 (by linarith [v j e, norm_sub_norm_le (x i) (x j)])).trans_eq (by simp)) E0
    --> this : VV E0 x ≤ VV E0 (T x) + 2 * vv (T x i) + 64 * t
    linarith [mul_le_mul_of_nonneg_right this (sq_nonneg (f (T x)))])
  --> l : 0 ≤ ∫ (x : Cf), ((fun i_1 => rr f i i_1 + t ^ 2 * kk f i i_1 + 64 * t * f i_1 ^ 2) ∘ ⇑T) x
  rw [NN, ← integral_const_mul, ← integral_const_mul, ← integral_add (h.ir i) ((h.ik i).const_mul _), ← integral_add i1 (h.i2.const_mul _)]
  --> ⊢ 0 ≤ ∫ (a : Cf), rr f i a + t ^ 2 * kk f i a + 64 * t * f a ^ 2
  apply nonneg_of_mul_nonneg_right (a := (d:ℝ)) _ d0
  --> ⊢ 0 ≤ ↑d * ∫ (a : Cf), rr f i a + t ^ 2 * kk f i a + 64 * t * f a ^ 2
  rw [← smul_eq_mul, ← NNReal.smul_def, ← integral_smul_nnreal_measure, ← m, T.measurableEmbedding.integral_map]; /-> ⊢ 0 ≤ ∫ (x : Cf), rr f i (T x) + t ^ 2 * kk f i (T x) + 64 * t * f (T x) ^ 2 ∂volume -/ exact l
end
noncomputable section
set_option maxHeartbeats 1000000
open MeasureTheory Set Filter Real Topology
open Function
variable {f : Cf → ℝ}
def Sp (A : Finset (Fin 8)) := ∀ i ∈ A, ∀ j, j ∈ A ↔ (i.val < 5 ↔ j.val < 5)
lemma D1 {g : Space → ℝ} (h : ContDiff ℝ (⊤ : ℕ∞) g) (i j k x) : D (fun x => g (x i)) j k x = if j = i then fderiv ℝ g (x i) (ee k) else 0 := by
  have : HasFDerivAt (fun x : Cf => g (x i)) _ x := (h.differentiable (by simp) (x i)).hasFDerivAt.comp x (hasFDerivAt_apply (𝕜 := ℝ) i x)
  --> this : HasFDerivAt (fun x => g (x i)) (fderiv ℝ g (x i) ∘SL ContinuousLinearMap.proj i) x
  rw [D, this.fderiv]; split_ifs with e
  --> e : j = i
  --> ⊢ (fderiv ℝ g (x i) ∘SL ContinuousLinearMap.proj i) (Pi.single j (ee k)) = (fderiv ℝ g (x i)) (ee k)
  · simp [e]
  --> e : ¬j = i  ⊢ (fderiv ℝ g (x i) ∘SL ContinuousLinearMap.proj i) (Pi.single j (ee k)) = 0
  · simp [Ne.symm e]
def js (g : Space → ℝ) (f : Cf → ℝ) (i : Fin 8) (x : Cf) := jj (g (x i)) (fun k => fderiv ℝ g (x i) (ee k)) (x i) (f x) (fun k => D f i k x)
def jb (M : ℝ) (f : Cf → ℝ) (i : Fin 8) (x : Cf) := M*(kk f i x+2*(vv (x i)*f x^2)+∑ k, |f x*D f i k x|)
lemma ijb (h : Test f) (M i) : Integrable (jb M f i) := (((h.ik i).fun_add (((fbv i).i h).const_mul 2)).fun_add (by tint h)).const_mul M
lemma jjb {M g : ℝ} {d : Fin 3 → ℝ} (a : |g| ≤ M) (b : ∀ k, |d k| ≤ M) (f i x) : ‖jj g d (x i) (f x) (fun k => D f i k x)‖ ≤ jb M f i x := by
  rw [jb, mul_add, Finset.mul_sum]
  --> ⊢ … ≤ M * (kk f i x + 2 * (vv (x i) * f x ^ 2)) + ∑ i_1, M * |f x * D f i i_1 x|
  refine (abs_add_le _ _).trans (add_le_add ?_ ((Finset.abs_sum_le_sum_abs _ _).trans (Finset.sum_le_sum fun k _ => ?_)))
  --> ⊢ |g * (∑ k, (fun k => D f i k x) k ^ 2 - 2 * (vv (x i) * f x ^ 2))| ≤ M * (kk f i x + 2 * (vv (x i) * f x ^ 2))
  · rw [abs_mul]; refine mul_le_mul a ((abs_sub _ _).trans ?_) (abs_nonneg _) ((abs_nonneg _).trans a)
    --> ⊢ |∑ k, (fun k => D f i k x) k ^ 2| + |2 * (vv (x i) * f x ^ 2)| ≤ kk f i x + 2 * (vv (x i) * f x ^ 2)
    rw [abs_of_nonneg (by positivity), abs_of_nonneg (by unfold vv; positivity)]; /-> ⊢ ∑ k, (fun k => D f i k x) k ^ 2 + 2 * (vv (x i) * f x ^ 2) ≤ kk f i x + 2 * (vv (x i) * f x ^ 2) -/ rfl
  --> k : Fin 3;  x✝ : k ∈ Finset.univ  ⊢ |d k * (f x * (fun k => D f i k x) k)| ≤ M * |f x * D f i k x|
  · rw [abs_mul]; /-> ⊢ |d k| * |f x * (fun k => D f i k x) k| ≤ M * |f x * D f i k x| -/ exact mul_le_mul_of_nonneg_right (b k) (abs_nonneg _)
structure Gd (M : ℝ) (g : Space → ℝ) : Prop where
  s : ContDiff ℝ (⊤ : ℕ∞) g
  p : ∀ y, 0 < g y
  b : ∀ y, |g y| ≤ M
  d : ∀ y k, |fderiv ℝ g y (ee k)| ≤ M
lemma ijs (h : Test f) {M g} (G : Gd M g) (i) : Integrable (fun x => js g f i x) := by
  have := h.c; have := h.cD; have := G.s.continuous
  --> this✝¹ : Continuous f;  this✝ : ∀ (i : Fin 8) (k : Fin 3), Continuous (D f i k);  this : Continuous g
  exact (ijb h M i).mono' (Measurable.aestronglyMeasurable (by unfold js jj vv; fun_prop)) (.of_forall fun x => jjb (G.b _) (G.d _) f i x)
lemma qG (h : Test f) {G} (s : Sm G) (x) : qq E0 (fun x => G x*f x) x = G x^2*qq E0 f x+∑ j, ∑ k, (2*G x*D G j k x*f x*D f j k x+D G j k x^2*f x^2) := by
  simp only [qq, kk, Dmul s h.s, Fin.sum_univ_three, Fin.sum_univ_eight]; ring
lemma key1 (h : Test f) (p : Pauli 5 f) {M g} (G : Gd M g) {A} (hA : Sp A) {t : ℝ} (t0 : 0 < t) :
    2*t*∑ i ∈ A, ∫ x, js g f i x ≤ (∫ x, qq E0 f x)+t^2*(∫ x, qq E0 (fun x => (∑ i ∈ A, g (x i))*f x) x) ∧
    KK (fun x => (∑ i ∈ A, g (x i))*f x) ≤ 128*M^2*(KK f+24*NN f) ∧ NN (fun x => (∑ i ∈ A, g (x i))*f x) ≤ 64*M^2*NN f := by
  have gs := G.s
  --> gs : ContDiff ℝ (↑⊤) g
  have s1 : ∀ i, Sm fun x => g (x i) := fun i => gs.comp (contDiff_apply ℝ _ i)
  have s : Sm fun x => ∑ i ∈ A, g (x i) := ContDiff.sum fun i _ => s1 i
  have ds : ∀ j k x, D (fun x => ∑ i ∈ A, g (x i)) j k x = if j ∈ A then fderiv ℝ g (x j) (ee k) else 0 := fun j k x => by
    --> j : Fin 8;  k : Fin 3;  x : Cf
    --> ⊢ D (fun x => ∑ i ∈ A, g (x i)) j k x = if j ∈ A then (fderiv ℝ g (x j)) (ee k) else 0
    rw [D, fderiv_fun_sum fun i _ => (s1 i).differentiable (by simp) x, ContinuousLinearMap.sum_apply]
    --> ⊢ ∑ i ∈ A, (fderiv ℝ (fun x => g (x i)) x) (Pi.single j (ee k)) = if j ∈ A then (fderiv ℝ g (x j)) (ee k) else 0
    change ∑ i ∈ A, D _ j k x = _
    --> ⊢ ∑ i ∈ A, D (fun x => g (x i)) j k x = if j ∈ A then (fderiv ℝ g (x j)) (ee k) else 0
    simp [D1 gs]
  have M0 := (abs_nonneg _).trans (G.b 0)
  --> M0 : 0 ≤ M
  have b : ∀ x : Cf, (∑ i ∈ A, g (x i))^2 ≤ (8*M)^2 := fun x => pow_le_pow_left₀ (Finset.sum_nonneg fun _ _ => (G.p _).le)
    ((Finset.sum_le_univ_sum_of_nonneg fun _ => (G.p _).le).trans ((Finset.sum_le_sum fun i _ => (abs_le.1 (G.b (x i))).2).trans (by simp))) 2
  have T := h.mul s
  --> T : Test fun x => (∑ i ∈ A, g (x i)) * f x
  refine ⟨?_,?_,?_⟩
  --> ⊢ 2 * t * ∑ i ∈ A, ∫ (x : Cf), js g f i x ≤ (∫ (x : Cf), qq E0 f x) + t ^ 2 * ∫ (x : Cf), qq E0 (fun x => (∑ i ∈ A, g (x i)) * f x) x
  · have s2 : Sm fun x => 1-t*∑ i ∈ A, g (x i) := contDiff_const.sub (contDiff_const.mul s)
    have d2 : ∀ j k x, D (fun x => 1-t*∑ i ∈ A, g (x i)) j k x = -t*D (fun x => ∑ i ∈ A, g (x i)) j k x := fun j k x => by
      --> j : Fin 8;  k : Fin 3;  x : Cf
      --> ⊢ D (fun x => 1 - t * ∑ i ∈ A, g (x i)) j k x = -t * D (fun x => ∑ i ∈ A, g (x i)) j k x
      rw [D, fderiv_const_sub, fderiv_const_mul (s.differentiable (by simp) x)]; /-> ⊢ (-(t • fderiv ℝ (fun x => ∑ i ∈ A, g (x i)) x)) (Pi.single j (ee k)) = … -/ simp [D]
    have Q := qpos (h.mul s2) fun a b n e x => by
      --> a b : Fin 8;  n : a ≠ b;  e : ↑a < 5 ↔ ↑b < 5;  x : Fin 8 → Space
      --> ⊢ (1 - t * ∑ i ∈ A, g ((x ∘ ⇑(Equiv.swap a b)) i)) * f (x ∘ ⇑(Equiv.swap a b)) = -((1 - t * ∑ i ∈ A, g (x i)) * f x)
      beta_reduce; rw [p a b n e, Finset.sum_equiv (Equiv.swap a b) (t := A) (g := fun i => g (x i)) (fun i => by
        --> i : Fin 8  ⊢ i ∈ A ↔ (Equiv.swap a b) i ∈ A
        have := fun k => hA a k b; have := fun k => hA b k a
        --> this✝ : a ∈ A → (b ∈ A ↔ (↑a < 5 ↔ ↑b < 5));  this : b ∈ A → (a ∈ A ↔ (↑b < 5 ↔ ↑a < 5))
        rw [Equiv.swap_apply_def]; grind) (by simp)]; /-> ⊢ (1 - t * ∑ i ∈ A, g (x i)) * -f x = -((1 - t * ∑ i ∈ A, g (x i)) * f x) -/ ring
    --> Q : 0 ≤ ∫ (x : Cf), qq E0 (fun x => (1 - t * ∑ i ∈ A, g (x i)) * f x) x
    have r := gs.sqrt fun y => (G.p y).ne'
    --> r : ContDiff ℝ ↑⊤ fun y => √(g y)
    have s3 : ∀ i, Sm fun x => √(g (x i)) := fun i => r.comp (contDiff_apply ℝ _ i)
    have R := fun i => ion (h.mul (s3 i)) i fun a b h1 h2 h3 h4 x => by simp [p a b h3 h4, Equiv.swap_apply_of_ne_of_ne h1.symm h2.symm]
    --> R : ∀ (i : Fin 8), 0 ≤ ∫ (x : Cf), rr (fun x => √(g (x i)) * f x) i x
    have e : ∀ i x, js g f i x+rr (fun x => √(g (x i))*f x) i x = g (x i)*qq E0 f x+∑ k, fderiv ℝ g (x i) (ee k)*(f x*D f i k x) := fun i x => by
      --> i : Fin 8;  x : Cf
      --> ⊢ js g f i x + rr (fun x => √(g (x i)) * f x) i x = g (x i) * qq E0 f x + ∑ k, (fderiv ℝ g (x i)) (ee k) * (f x * D f i k x)
      rw [rr, qG h (s3 i), Fintype.sum_eq_single i fun j e => by simp [D1 r, e]]
      --> ⊢ js g f i x + (√(g (x i)) ^ 2 * qq E0 f x + ∑ k, (2 * √(g (x i)) * D (fun x => √(g (x i))) i k x * f x * D f i k x + D (fun x => √(g (x i))) i k x ^ 2 * f x ^ 2) - kk (fun x => √(g (x i)) * f x) i x + 2 * (vv (x i) * (√(g (x i)) * f x) ^ 2)) = …
      simp only [js, jj, kk, Dmul (s3 i) h.s, Fin.sum_univ_three, add_sq, mul_pow, sq_sqrt (G.p _).le]; ring
    have E : ∀ x, qq E0 (fun x => (1-t*∑ i ∈ A, g (x i))*f x) x = qq E0 f x+t^2*qq E0 (fun x => (∑ i ∈ A, g (x i))*f x) x-2*t*∑ i ∈ A, (js g f i x+rr (fun x => √(g (x i))*f x) i x) := fun x => by
      --> x : Cf
      --> ⊢ qq E0 (fun x => (1 - t * ∑ i ∈ A, g (x i)) * f x) x = qq E0 f x + t ^ 2 * … - 2 * t * ∑ i ∈ A, (js g f i x + rr (fun x => √(g (x i)) * f x) i x)
      have : ∑ i ∈ A, ∑ k, fderiv ℝ g (x i) (ee k)*(f x*D f i k x) = ∑ i, ∑ k, D (fun x => ∑ i ∈ A, g (x i)) i k x*(f x*D f i k x) := by simp [ds]
      simp only [e]; rw [Finset.sum_add_distrib, this, ← Finset.sum_mul, qG h s, qG h s2]
      simp only [d2, Fin.sum_univ_three, Fin.sum_univ_eight]; ring
    have I := fun i (_ : i ∈ A) => (ijs h G i).fun_add ((h.mul (s3 i)).ir i)
    --> I : ∀ i ∈ A, Integrable (fun i_1 => js g f i i_1 + rr (fun x => √(g (x i)) * f x) i i_1) volume
    simp only [E] at Q
    --> Q : 0 ≤ ∫ (x : Cf), qq E0 f x + t ^ 2 * qq E0 (fun x => (∑ i ∈ A, g (x i)) * f x) x - 2 * t * ∑ i ∈ A, (js g f i x + rr (fun x => √(g (x i)) * f x) i x)
    rw [integral_sub ((h.iq _).fun_add ((T.iq _).const_mul _)) ((integrable_finset_sum _ I).const_mul _), integral_add (h.iq _) ((T.iq _).const_mul _), integral_const_mul, integral_const_mul, integral_finset_sum _ I, sub_nonneg] at Q
    --> Q : 2 * t * ∑ i ∈ A, ∫ (a : Cf), js g f i a + rr (fun x => √(g (x i)) * f x) i a ≤ (∫ (a : Cf), qq E0 f a) + t ^ 2 * ∫ (a : Cf), qq E0 (fun x => (∑ i ∈ A, g (x i)) * f x) a
    refine le_trans (mul_le_mul_of_nonneg_left (Finset.sum_le_sum fun i _ => ?_) (by positivity)) Q
    --> i : Fin 8;  x✝ : i ∈ A
    --> ⊢ ∫ (x : Cf), js g f i x ≤ ∫ (a : Cf), js g f i a + rr (fun x => √(g (x i)) * f x) i a
    rw [integral_add (ijs h G i) ((h.mul (s3 i)).ir i)]; /-> ⊢ ∫ (x : Cf), js g f i x ≤ (∫ (a : Cf), js g f i a) + ∫ (a : Cf), rr (fun x => √(g (x i)) * f x) i a -/ linarith [R i]
  --> ⊢ (KK fun x => (∑ i ∈ A, g (x i)) * f x) ≤ 128 * M ^ 2 * (KK f + 24 * NN f)
  · refine (Finset.sum_le_sum fun j _ => integral_mono (T.ik j) (((h.ik j).fun_add (h.i2.const_mul 3)).const_mul (128*M^2)) fun x => ?_).trans_eq ?_
    --> j : Fin 8;  x✝ : j ∈ Finset.univ;  x : Cf
    --> ⊢ kk (fun x => (∑ i ∈ A, g (x i)) * f x) j x ≤ 128 * M ^ 2 * (kk f j x + 3 * f x ^ 2)
    · have l : ∀ k, D (fun x => (∑ i ∈ A, g (x i))*f x) j k x^2 ≤ 128*M^2*(D f j k x^2+f x^2) := fun k => by
        --> k : Fin 3
        --> ⊢ D (fun x => (∑ i ∈ A, g (x i)) * f x) j k x ^ 2 ≤ 128 * M ^ 2 * (D f j k x ^ 2 + f x ^ 2)
        have c : D (fun x => ∑ i ∈ A, g (x i)) j k x^2 ≤ M^2 := by
          rw [ds, ← sq_abs]; gcongr; split_ifs; exact G.d _ _; /-> h✝ : j ∉ A  ⊢ |0| ≤ M -/ simpa
        rw [Dmul s h.s]; refine add_sq_le.trans ?_
        --> ⊢ 2 * (((∑ i ∈ A, g (x i)) * D f j k x) ^ 2 + (f x * D (fun x => ∑ i ∈ A, g (x i)) j k x) ^ 2) ≤ …
        linarith [mul_le_mul_of_nonneg_left c (sq_nonneg (f x)), mul_le_mul_of_nonneg_left (b x) (sq_nonneg (D f j k x)), sq_nonneg (M*f x)]
      simp only [kk, Fin.sum_univ_three]; /-> ⊢ D (fun x => (∑ i ∈ A, g (x i)) * f x) j 0 x ^ 2 + D (fun x => (∑ i ∈ A, g (x i)) * f x) j 1 x ^ 2 + D (fun x => (∑ i ∈ A, g (x i)) * f x) j 2 x ^ 2 ≤ 128 * M ^ 2 * (D f j 0 x ^ 2 + D f j 1 x ^ 2 + D f j 2 x ^ 2 + 3 * f x ^ 2) -/ linarith [l 0, l 1, l 2]
    --> ⊢ ∑ i, ∫ (x : Cf), 128 * M ^ 2 * (kk f i x + 3 * f x ^ 2) ∂volume = 128 * M ^ 2 * (KK f + 24 * NN f)
    · simp only [integral_const_mul, integral_add (h.ik _) (h.i2.const_mul 3), KK, NN, Fin.sum_univ_eight]; ring
  --> ⊢ (NN fun x => (∑ i ∈ A, g (x i)) * f x) ≤ 64 * M ^ 2 * NN f
  · unfold NN; rw [← integral_const_mul]
    --> ⊢ ∫ (x : Cf), (fun x => (∑ i ∈ A, g (x i)) * f x) x ^ 2 ≤ ∫ (a : Cf), 64 * M ^ 2 * f a ^ 2
    exact integral_mono T.i2 (h.i2.const_mul _) fun x => by beta_reduce; /-> x : Cf  ⊢ ((∑ i ∈ A, g (x i)) * f x) ^ 2 ≤ 64 * M ^ 2 * f x ^ 2 -/ linarith [mul_le_mul_of_nonneg_left (b x) (sq_nonneg (f x))]
def Nr (e : ℝ) (f : Cf → ℝ) := Test f ∧ Pauli 5 f ∧ NN f = 1 ∧ ∫ x, qq E0 f x ≤ e
lemma kb : ∃ K, 0 ≤ K ∧ ∀ e ≤ 1, ∀ f, Nr e f → KK f ≤ K := by
  obtain ⟨C,c,k⟩ := coer E0
  --> C : ℝ;  c : 0 ≤ C
  --> k : ∀ (f : Cf → ℝ), Test f → KK f / 2 - C * NN f ≤ ∫ (x : Cf), qq E0 f x ∧ ∫ (x : Cf), qq E0 f x ≤ 2 * KK f + C * NN f
  exact ⟨2*C+2, by positivity, fun e l f ⟨h,_,n,q⟩ => by have := (k f h).1; rw [n] at this; /-> e : ℝ;  l : e ≤ 1;  f : Cf → ℝ;  x✝ : Nr e f;  h : Test f;  left✝ : Pauli 5 f;  n : NN f = 1;  q : ∫ (x : Cf), qq E0 f x ≤ e;  this : KK f / 2 - C * 1 ≤ ∫ (x : Cf), qq E0 f x  ⊢ KK f ≤ 2 * C + 2 -/ linarith⟩
lemma key2 (M : ℝ) : ∃ e > 0, e ≤ 1 ∧ ∀ f, Nr e f → ∀ g, Gd M g → ∀ A, Sp A → ∑ i ∈ A, ∫ x, js g f i x ≤ 1 := by
  obtain ⟨C,c,k⟩ := coer E0
  --> C : ℝ;  c : 0 ≤ C
  --> k : ∀ (f : Cf → ℝ), Test f → KK f / 2 - C * NN f ≤ ∫ (x : Cf), qq E0 f x ∧ ∫ (x : Cf), qq E0 f x ≤ 2 * KK f + C * NN f
  obtain ⟨K,K0,hK⟩ := kb
  --> K : ℝ;  K0 : 0 ≤ K;  hK : ∀ e ≤ 1, ∀ (f : Cf → ℝ), Nr e f → KK f ≤ K
  let B := 256*M^2*(K+24)+C*(64*M^2)
  have B0 : 0 ≤ B := by positivity
  obtain ⟨t,t0,t1⟩ := exists_pos_mul_lt one_pos (B+1)
  --> t : ℝ;  t0 : 0 < t;  t1 : (B + 1) * t < 1
  have l : t ≤ 1 := by nlinarith
  refine ⟨t,t0,l,fun f N g G A hA => ?_⟩
  --> f : Cf → ℝ;  N : Nr t f;  g : Space → ℝ;  G : Gd M g;  A : Finset (Fin 8);  hA : Sp A
  have u := hK t l f N
  --> u : KK f ≤ K
  obtain ⟨h,p,n,q⟩ := N
  --> h : Test f;  p : Pauli 5 f;  n : NN f = 1;  q : ∫ (x : Cf), qq E0 f x ≤ t
  obtain ⟨a,b,d⟩ := key1 h p G hA t0
  --> a : 2 * t * ∑ i ∈ A, ∫ (x : Cf), js g f i x ≤ (∫ (x : Cf), qq E0 f x) + t ^ 2 * ∫ (x : Cf), qq E0 (fun x => (∑ i ∈ A, g (x i)) * f x) x
  --> b : (KK fun x => (∑ i ∈ A, g (x i)) * f x) ≤ 128 * M ^ 2 * (KK f + 24 * NN f)
  --> d : (NN fun x => (∑ i ∈ A, g (x i)) * f x) ≤ 64 * M ^ 2 * NN f
  rw [n] at b d
  --> b : (KK fun x => (∑ i ∈ A, g (x i)) * f x) ≤ 128 * M ^ 2 * (KK f + 24 * 1)
  --> d : (NN fun x => (∑ i ∈ A, g (x i)) * f x) ≤ 64 * M ^ 2 * 1
  have e := (k _ (h.mul (g := fun x => ∑ i ∈ A, g (x i)) (ContDiff.sum fun i _ => G.s.comp (contDiff_apply ℝ _ i)))).2.trans (show _ ≤ B by
    unfold B; /-> ⊢ … ≤ 256 * M ^ 2 * (K + 24) + C * (64 * M ^ 2) -/ linarith [mul_le_mul_of_nonneg_left d c, mul_le_mul_of_nonneg_left u (sq_nonneg M)])
  --> e : ∫ (x : Cf), qq E0 (fun x => (∑ i ∈ A, g (x i)) * f x) x ≤ B
  apply le_of_mul_le_mul_left _ t0
  --> ⊢ t * ∑ i ∈ A, ∫ (x : Cf), js g f i x ≤ t * 1
  linarith [mul_le_mul_of_nonneg_left e (sq_nonneg t), mul_le_mul_of_nonneg_left t1.le t0.le, sq_nonneg t]

def sr (b : ℝ) (y : Space) := √(‖y-OO‖^2+b^2)
def tm (b s : ℝ) := (s+LL-√((s-LL)^2+b^2))/2
def tm' (b s : ℝ) := (1-(s-LL)/√((s-LL)^2+b^2))/2
lemma dsoft {G : ℝ → ℝ} (s : ContDiff ℝ (⊤ : ℕ∞) G) {b : ℝ} (h : 0 < b) (y k) :
    fderiv ℝ (fun y => G (tm b (sr b y))) y (ee k) = deriv G (tm b (sr b y))*tm' b (sr b y)*((y-OO) k/sr b y) := by
  have a : HasFDerivAt (sr b) _ y := (((hasFDerivAt_id y).sub_const OO).norm_sq.add_const (b^2)).sqrt (by positivity)
  --> a : HasFDerivAt (sr b) ((1 / (2 * √(‖id y - OO‖ ^ 2 + b ^ 2))) • 2 • (innerSL ℝ) (id y - OO) ∘SL ContinuousLinearMap.id ℝ Space) y
  have c : ∀ s, HasDerivAt (tm b) (tm' b s) s := fun s => ((((hasDerivAt_id' s).add_const LL).fun_sub (((dsq ((hasDerivAt_id' s).sub_const LL)).add_const (b^2)).sqrt (by positivity))).div_const 2).congr_deriv (by unfold tm'; /-> s : ℝ  ⊢ (1 - 2 * ((s - LL) * 1) / (2 * √((s - LL) ^ 2 + b ^ 2))) / 2 = (1 - (s - LL) / √((s - LL) ^ 2 + b ^ 2)) / 2 -/ ring)
  have d : HasFDerivAt (fun y => G (tm b (sr b y))) _ y := ((s.differentiable (by simp) _).hasDerivAt.comp _ (c (sr b y))).comp_hasFDerivAt y a
  --> d : HasFDerivAt (fun y => G (tm b (sr b y))) ((deriv G (tm b (sr b y)) * tm' b (sr b y)) • (1 / (2 * √(‖id y - OO‖ ^ 2 + b ^ 2))) • 2 • (innerSL ℝ) (id y - OO) ∘SL ContinuousLinearMap.id ℝ Space) y
  rw [d.fderiv]; simp [ee, EuclideanSpace.inner_single_right, sr]; left; /-> ⊢ (√(‖y - OO‖ ^ 2 + b ^ 2))⁻¹ * 2⁻¹ * (2 * (y.ofLp k - OO.ofLp k)) = (y.ofLp k - OO.ofLp k) / √(‖y - OO‖ ^ 2 + b ^ 2) -/ ring
lemma key (G : ℝ → ℝ) (s : ContDiff ℝ (⊤ : ℕ∞) G) (p : ∀ r ∈ Ico 0 LL, 0 < G r) (z : deriv G LL = 0) : ∃ e > 0, e ≤ 1 ∧ ∀ f, Nr e f →
    (∀ i, Integrable fun x => jG G (x i) (f x) (fun k => D f i k x)) ∧ ∀ A, Sp A → ∑ i ∈ A, ∫ x, jG G (x i) (f x) (fun k => D f i k x) ≤ 1 := by
  have c := s.continuous; have c' := s.continuous_deriv (by simp)
  --> c : Continuous G;  c' : Continuous (deriv G)
  obtain ⟨M,hM⟩ := (isCompact_Icc (a := 0) (b := LL)).exists_bound_of_continuousOn (c.prodMk c').continuousOn
  --> M : ℝ;  hM : ∀ x ∈ Icc 0 LL, ‖(G x, deriv G x)‖ ≤ M
  simp only [norm_prod_le_iff, norm_eq_abs] at hM
  --> hM : ∀ x ∈ Icc 0 LL, |G x| ≤ M ∧ |deriv G x| ≤ M
  have M0 := (abs_nonneg _).trans (hM 0 ⟨le_rfl,LL0.le⟩).1
  --> M0 : 0 ≤ M
  have gd : ∀ᶠ b in 𝓝[>] 0, Gd M fun y => G (tm b (sr b y)) := by
    filter_upwards [Ioo_mem_nhdsGT LL0] with b ⟨b0,b1⟩
    --> b : ℝ;  b0 : 0 < b;  b1 : b < LL
    have l : ∀ s, |s-LL| < √((s-LL)^2+b^2) := fun s => lt_sqrt_of_sq_lt (by rw [sq_abs]; /-> s : ℝ  ⊢ (s - LL) ^ 2 < (s - LL) ^ 2 + b ^ 2 -/ nlinarith)
    have r : ∀ y, tm b (sr b y) ∈ Ico 0 LL := fun y => by
      --> y : Space  ⊢ tm b (sr b y) ∈ Ico 0 LL
      have a : b ≤ sr b y := le_sqrt_of_sq_le (by simp)
      have : √((sr b y-LL)^2+b^2) ≤ sr b y+LL := sqrt_le_iff.2 ⟨by linarith, by nlinarith⟩
      unfold tm; /-> ⊢ (sr b y + LL - √((sr b y - LL) ^ 2 + b ^ 2)) / 2 ∈ Ico 0 LL -/ constructor <;> linarith [(abs_lt.1 (l (sr b y))).2]
    have m := fun y => hM _ (Ico_subset_Icc_self (r y))
    --> m : ∀ (y : Space), |G (tm b (sr b y))| ≤ M ∧ |deriv G (tm b (sr b y))| ≤ M
    refine ⟨s.comp ?_, fun y => p _ (r y), fun y => (m y).1, fun y k => ?_⟩
    --> ⊢ ContDiff ℝ ↑⊤ fun y => tm b (sr b y)
    · have : ContDiff ℝ (⊤ : ℕ∞) (sr b) := (((contDiff_id.sub contDiff_const).norm_sq ℝ).add contDiff_const).sqrt fun _ => by positivity
      unfold tm; /-> ⊢ ContDiff ℝ ↑⊤ fun y => (sr b y + LL - √((sr b y - LL) ^ 2 + b ^ 2)) / 2 -/ fun_prop (disch := intros; /-> x✝ : Space  ⊢ (sr b x✝ - LL) ^ 2 + b ^ 2 ≠ 0 -/ positivity)
    --> y : Space;  k : Fin 3  ⊢ |(fderiv ℝ (fun y => G (tm b (sr b y))) y) (ee k)| ≤ M
    · have u : ∀ s, |tm' b s| ≤ 1 := fun s => by
        --> s : ℝ  ⊢ |tm' b s| ≤ 1
        have : |(s-LL)/√((s-LL)^2+b^2)| ≤ 1 := by rw [abs_div]; /-> ⊢ |s - LL| / |√((s - LL) ^ 2 + b ^ 2)| ≤ 1 -/ exact div_le_one_of_le₀ ((l s).le.trans (le_abs_self _)) (abs_nonneg _)
        rw [abs_le] at this ⊢; unfold tm'; /-> this : -1 ≤ (s - LL) / √((s - LL) ^ 2 + b ^ 2) ∧ (s - LL) / √((s - LL) ^ 2 + b ^ 2) ≤ 1  ⊢ -1 ≤ (1 - (s - LL) / √((s - LL) ^ 2 + b ^ 2)) / 2 ∧ (1 - (s - LL) / √((s - LL) ^ 2 + b ^ 2)) / 2 ≤ 1 -/ constructor <;> linarith
      have v : |(y-OO) k/sr b y| ≤ 1 := by
        rw [abs_div]; /-> ⊢ |(y - OO).ofLp k| / |sr b y| ≤ 1 -/ exact div_le_one_of_le₀ (((PiLp.norm_apply_le (y-OO) k).trans (le_sqrt_of_sq_le (by simp [sq_nonneg]))).trans (le_abs_self (sr b y))) (abs_nonneg _)
      rw [dsoft s b0, abs_mul, abs_mul]
      --> ⊢ |deriv G (tm b (sr b y))| * |tm' b (sr b y)| * |(y - OO).ofLp k / sr b y| ≤ M
      exact (mul_le_of_le_one_right (by positivity) v).trans ((mul_le_of_le_one_right (by positivity) (u _)).trans (m y).2)
  obtain ⟨e,e0,e1,k⟩ := key2 M
  --> e : ℝ;  e0 : e > 0;  e1 : e ≤ 1
  --> k : ∀ (f : Cf → ℝ), Nr e f → ∀ (g : Space → ℝ), Gd M g → ∀ (A : Finset (Fin 8)), Sp A → ∑ i ∈ A, ∫ (x : Cf), js g f i x ≤ 1
  refine ⟨e,e0,e1,fun f N => ?_⟩
  --> f : Cf → ℝ;  N : Nr e f
  have h := N.1
  --> h : Test f
  have n : ∀ i r, ∀ᵐ x : Cf, ‖x i-OO‖ ≠ r := fun i r => (Measure.quasiMeasurePreserving_eval (fun _ : Fin 8 => (volume : Measure Space)) i).ae (p := fun y : Space => ‖y-OO‖ ≠ r)
    (by simpa using measure_eq_zero_iff_ae_notMem.1 (Measure.addHaar_sphere volume OO r))
  have T : ∀ i, ∀ᵐ x : Cf, Tendsto (fun b => js (fun y => G (tm b (sr b y))) f i x) (𝓝[>] 0) (𝓝 (jG G (x i) (f x) (fun k => D f i k x))) := fun i => by
    --> i : Fin 8
    --> ⊢ ∀ᵐ (x : Cf), Tendsto (fun b => js (fun y => G (tm b (sr b y))) f i x) (𝓝[>] 0) (𝓝 (jG G (x i) (f x) fun k => D f i k x))
    filter_upwards [n i 0, n i LL] with x a b
    --> x : Cf;  a : ‖x i - OO‖ ≠ 0;  b : ‖x i - OO‖ ≠ LL
    unfold js; generalize x i = y at *
    --> y : Space;  a : ‖y - OO‖ ≠ 0;  b : ‖y - OO‖ ≠ LL
    --> ⊢ Tendsto (fun b => jj ((fun y => G (tm b (sr b y))) y) (fun k => (fderiv ℝ (fun y => G (tm b (sr b y))) y) (ee k)) y (f x) fun k => D f i k x) (𝓝[>] 0) (𝓝 (jG G y (f x) fun k => D f i k x))
    have b' := sub_ne_zero.2 b
    --> b' : ‖y - OO‖ - LL ≠ 0
    have C : ContinuousAt (fun b => jj (G (tm b (sr b y))) (fun k => deriv G (tm b (sr b y))*tm' b (sr b y)*((y-OO) k/sr b y)) y (f x) (fun k => D f i k x)) 0 := by
      have s0 : sr 0 y = ‖y-OO‖ := by simp [sr]
      have : Continuous fun b => sr b y := by unfold sr; /-> ⊢ Continuous fun b => √(‖y - OO‖ ^ 2 + b ^ 2) -/ fun_prop
      simp only [jj, tm, tm', Fin.sum_univ_three]
      fun_prop (disch := rw [s0]; positivity)
    convert (C.tendsto.mono_left nhdsWithin_le_nhds).congr' (eventually_nhdsWithin_of_forall (s := Ioi 0) fun b hb => ?_) using 2
    swap
    --> b : ℝ;  hb : b ∈ Ioi 0
    --> ⊢ (jj (G (tm b (sr b y))) (fun k => deriv G (tm b (sr b y)) * tm' b (sr b y) * ((y - OO).ofLp k / sr b y)) y (f x) fun k => D f i k x) = …
    · simp only [dsoft s hb]
    --> ⊢ (jG G y (f x) fun k => D f i k x) = jj (G (tm 0 (sr 0 y))) (fun k => deriv G (tm 0 (sr 0 y)) * tm' 0 (sr 0 y) * ((y - OO).ofLp k / sr 0 y)) y (f x) fun k => D f i k x
    rcases b.lt_or_gt with l | l
    --> l : ‖y - OO‖ < LL
    · have := sub_neg.2 l
      --> this : ‖y - OO‖ - LL < 0
      have t : tm 0 ‖y-OO‖ = ‖y-OO‖ := by simp [tm, sqrt_sq_eq_abs, abs_of_neg this]; /-> ⊢ (‖y - OO‖ + LL - (LL - ‖y - OO‖)) / 2 = ‖y - OO‖ -/ ring
      have t' : tm' 0 ‖y-OO‖ = 1 := by simp [tm', sqrt_sq_eq_abs, abs_of_neg this, -neg_sub, div_neg, b']
      simp [jG, sr, t, t', l.le]
    --> l : LL < ‖y - OO‖
    · have t : tm 0 ‖y-OO‖ = LL := by simp [tm, sqrt_sq (sub_pos.2 l).le]
      simp [jG, sr, t, z, l.le]
  refine ⟨fun i => ?_, fun A hA => ?_⟩
  --> i : Fin 8  ⊢ Integrable (fun x => jG G (x i) (f x) fun k => D f i k x) volume
  · have := h.c; have := h.cD
    --> this✝ : Continuous f;  this : ∀ (i : Fin 8) (k : Fin 3), Continuous (D f i k)
    exact (ijb h M i).mono' (Measurable.aestronglyMeasurable (by unfold jG jj vv; fun_prop)) ((T i).mono fun x t => le_of_tendsto t.norm (gd.mono fun b g => jjb (g.b _) (g.d _) f i x))
  --> A : Finset (Fin 8);  hA : Sp A
  · exact le_of_tendsto (tendsto_finset_sum A fun i _ => tendsto_integral_filter_of_dominated_convergence (jb M f i) (gd.mono fun b g => (ijs h g i).1)
      (gd.mono fun b g => .of_forall fun x => jjb (g.b _) (g.d _) f i x) (ijb h M i) (T i)) (gd.mono fun b g => k f N _ g A hA)

def pr (c : Space → ℝ) (f : Cf → ℝ) (i : Fin 8) (x : Cf) := c (x i)*∫ z, c z*f (update x i z)
lemma prc {c : Space → ℝ} (cc : Continuous c) (ck : HasCompactSupport c) (h : Test f) (i) : Continuous (pr c f i) ∧ HasCompactSupport (pr c f i) := by
  have := h.c
  --> this : Continuous f
  constructor
  --> ⊢ Continuous (pr c f i)
  · refine Continuous.mul (f := fun x : Cf => c (x i)) (by fun_prop) ?_
    --> ⊢ Continuous fun x => ∫ (z : Space), c z * f (update x i z)
    refine (continuous_parametric_integral_of_continuous (μ := volume) (f := fun (x : Cf) z => c z*f (update x i z)) (by unfold uncurry; fun_prop) ck).congr fun x => ?_
    --> x : Cf  ⊢ ∫ (y : Space) in tsupport c, c y * f (update x i y) = ∫ (z : Space), c z * f (update x i z)
    exact setIntegral_eq_integral_of_forall_compl_eq_zero fun z k => by simp [image_eq_zero_of_notMem_tsupport k]
  --> ⊢ HasCompactSupport (pr c f i)
  · refine .intro ((IsCompact.prod h.k ck).image (continuous_update i)) fun x n => ?_
    --> x : Cf;  n : x ∉ (fun f => update f.1 i f.2) '' tsupport f ×ˢ tsupport c  ⊢ pr c f i x = 0
    by_contra e
    --> e : ¬pr c f i x = 0  ⊢ False
    obtain ⟨a,b⟩ := mul_ne_zero_iff.1 e
    --> a : c (x i) ≠ 0;  b : ∫ (z : Space), c z * f (update x i z) ≠ 0
    obtain ⟨z,b⟩ := exists_ne_zero_of_integral_ne_zero b
    --> z : Space;  b : c z * f (update x i z) ≠ 0
    exact n ⟨(update x i z, x i), ⟨subset_tsupport _ (right_ne_zero_of_mul b), subset_tsupport _ a⟩, by simp⟩
lemma pauli {c : Space → ℝ} (cc : Continuous c) (ck : HasCompactSupport c) (h : Test f) (p : Pauli 5 f) {A} (hA : Sp A) {B : ℝ} (B0 : 0 < B) (hB : ∫ y, c y^2 = B) :
    ∑ i ∈ A, ∫ x, f x*pr c f i x ≤ B*NN f := by
  have fc := h.c
  --> fc : Continuous f
  have P := prc cc ck h
  --> P : ∀ (i : Fin 8), Continuous (pr c f i) ∧ HasCompactSupport (pr c f i)
  have I : ∀ {g : Cf → ℝ}, Continuous g → ∀ i, Integrable fun x => g x*pr c f i x := fun k i => (k.mul (P i).1).integrable_of_hasCompactSupport (P i).2.mul_left
  have l : ∀ i ∈ A, ∀ j ∈ A, ∫ x, pr c f i x*pr c f j x ≤ if i = j then B*∫ x, f x*pr c f i x else 0 := fun i hi j hj => by
    --> i : Fin 8;  hi : i ∈ A;  j : Fin 8;  hj : j ∈ A
    --> ⊢ ∫ (x : Cf), pr c f i x * pr c f j x ≤ if i = j then B * ∫ (x : Cf), f x * pr c f i x else 0
    split_ifs with e
    --> e : i = j  ⊢ ∫ (x : Cf), pr c f i x * pr c f j x ≤ B * ∫ (x : Cf), f x * pr c f i x
    · subst e
      --> hj : i ∈ A  ⊢ ∫ (x : Cf), pr c f i x * pr c f i x ≤ B * ∫ (x : Cf), f x * pr c f i x
      rw [← sub_nonneg, ← integral_const_mul, ← integral_sub ((I fc i).const_mul _) (I (P i).1 i)]
      --> ⊢ 0 ≤ ∫ (a : Cf), B * (f a * pr c f i a) - pr c f i a * pr c f i a ∂volume
      refine slice i (((I fc i).const_mul _).sub (I (P i).1 i)) fun x => ?_
      --> x : Fin 8 → Space
      --> ⊢ 0 ≤ ∫ (y : Space), B * (f (update x i y) * pr c f i (update x i y)) - pr c f i (update x i y) * pr c f i (update x i y)
      simp only [pr, update_self, update_idem]
      --> ⊢ 0 ≤ ∫ (y : Space), B * (f (update x i y) * (c y * ∫ (z : Space), c z * f (update x i z))) - (c y * ∫ (z : Space), c z * f (update x i z)) * (c y * ∫ (z : Space), c z * f (update x i z))
      generalize e : ∫ z, c z*f (update x i z) = m
      --> m : ℝ;  e : ∫ (z : Space), c z * f (update x i z) = m
      --> ⊢ 0 ≤ ∫ (y : Space), B * (f (update x i y) * (c y * m)) - c y * m * (c y * m)
      simp only [show ∀ a b : ℝ, B*(a*(b*m))-b*m*(b*m) = B*m*(b*a)-m^2*b^2 from fun _ _ => by ring]
      --> ⊢ 0 ≤ ∫ (y : Space), B * m * (c y * f (update x i y)) - m ^ 2 * c y ^ 2
      rw [integral_sub ((h.sl x i).int (by fun_prop) (by simp +contextual)) ((Integrable.of_integral_ne_zero (hB ▸ B0.ne')).const_mul _), integral_const_mul, integral_const_mul, e, hB]; /-> ⊢ 0 ≤ B * m * m - m ^ 2 * B -/ linarith
    --> e : ¬i = j  ⊢ ∫ (x : Cf), pr c f i x * pr c f j x ≤ 0
    · rw [← neg_nonneg, ← integral_neg]
      --> ⊢ 0 ≤ ∫ (a : Cf), -(pr c f i a * pr c f j a)
      refine slice i (I (P i).1 j).neg fun x => ?_
      --> x : Fin 8 → Space  ⊢ 0 ≤ ∫ (y : Space), -(pr c f i (update x i y) * pr c f j (update x i y))
      simp only [pr, update_self, update_idem, update_of_ne (Ne.symm e)]
      --> ⊢ 0 ≤ ∫ (y : Space), -((c y * ∫ (z : Space), c z * f (update x i z)) * (c (x j) * ∫ (z : Space), c z * f (update (update x i y) j z)))
      let F := fun y z => c y*(c z*f (update (update x i y) j z))
      have a : ∀ y z, F y z = -F z y := fun y z => by
        --> y z : Space  ⊢ F y z = -F z y
        have : update (update x i y) j z = update (update x i z) j y ∘ Equiv.swap i j := by
          ext1 l; simp only [comp_apply, update_apply, Equiv.swap_apply_def]; /-> l : Fin 8  ⊢ (if l = j then z else if l = i then y else x l) = if (if l = i then j else if l = j then i else l) = j then y else if (if l = i then j else if l = j then i else l) = i then z else x (if l = i then j else if l = j then i else l) -/ grind
        simp only [F]; rw [this, p i j e ((hA i hi j).1 hj)]; /-> ⊢ c y * (c z * -f (update (update x i z) j y)) = -(c z * (c y * f (update (update x i z) j y))) -/ ring
      have s := integral_integral_swap_of_hasCompactSupport (μ := volume) (ν := volume) (f := F) (by unfold F uncurry; fun_prop) (.intro (IsCompact.prod ck ck) fun q n => by
        --> q : Space × Space;  n : q ∉ tsupport c ×ˢ tsupport c  ⊢ uncurry F q = 0
        rcases not_and_or.1 n with n | n <;> simp [F, uncurry, image_eq_zero_of_notMem_tsupport n])
      --> s : ∫ (x : Space) (y : Space), F x y = ∫ (y : Space) (x : Space), F x y
      conv_rhs at s => enter [2,y,2,z]; rw [a]
      --> s : ∫ (x : Space) (y : Space), F x y = ∫ (y : Space) (z : Space), -F y z
      simp only [integral_neg, F, integral_const_mul] at s
      --> s : ∫ (x_1 : Space), c x_1 * ∫ (a : Space), c a * f (update (update x i x_1) j a) = -∫ (x_1 : Space), c x_1 * ∫ (a : Space), c a * f (update (update x i x_1) j a)
      simp only [show ∀ y m a b, c y*m*(a*b) = m*a*(c y*b) from fun _ _ _ _ => by ring, integral_neg, integral_const_mul, self_eq_neg.1 s]; /-> ⊢ 0 ≤ -((∫ (z : Space), c z * f (update x i z)) * c (x j) * 0) -/ simp
  have i1 := fun i (_ : i ∈ A) => integrable_finset_sum A fun j _ => I (P i).1 j
  --> i1 : ∀ i ∈ A, Integrable (fun a => ∑ i_1 ∈ A, pr c f i a * pr c f i_1 a) volume
  have m := integral_mono ((integrable_finset_sum A fun i _ => I fc i).const_mul (2*B)) ((h.i2.const_mul (B^2)).fun_add (integrable_finset_sum A i1)) fun x => by
    --> x : Cf
    --> ⊢ 2 * B * ∑ i ∈ A, f x * pr c f i x ≤ B ^ 2 * f x ^ 2 + ∑ i ∈ A, ∑ i_1 ∈ A, pr c f i x * pr c f i_1 x
    simp only [← Finset.mul_sum, ← Finset.sum_mul]; /-> ⊢ 2 * B * (f x * ∑ i ∈ A, pr c f i x) ≤ B ^ 2 * f x ^ 2 + (∑ i ∈ A, pr c f i x) * ∑ i ∈ A, pr c f i x -/ linarith [sq_nonneg (B*f x-∑ i ∈ A, pr c f i x)]
  --> m : ∫ (x : Cf), 2 * B * ∑ i ∈ A, f x * pr c f i x ∂volume ≤ ∫ (x : Cf), B ^ 2 * f x ^ 2 + ∑ i ∈ A, ∑ i_1 ∈ A, pr c f i x * pr c f i_1 x ∂volume
  rw [integral_add (h.i2.const_mul _) (integrable_finset_sum A i1), integral_const_mul, integral_const_mul, integral_finset_sum _ i1, integral_finset_sum _ fun i _ => I fc i] at m
  --> m : 2 * B * ∑ i ∈ A, ∫ (a : Cf), f a * pr c f i a ∂volume ≤ (B ^ 2 * ∫ (a : Cf), f a ^ 2) + ∑ i ∈ A, ∫ (a : Cf), ∑ i_1 ∈ A, pr c f i a * pr c f i_1 a ∂volume
  have : ∑ i ∈ A, ∫ x, ∑ j ∈ A, pr c f i x*pr c f j x ≤ B*∑ i ∈ A, ∫ x, f x*pr c f i x := by
    rw [Finset.mul_sum]; refine Finset.sum_le_sum fun i hi => ?_
    --> i : Fin 8;  hi : i ∈ A
    --> ⊢ ∫ (x : Cf), ∑ j ∈ A, pr c f i x * pr c f j x ≤ B * ∫ (x : Cf), f x * pr c f i x
    rw [integral_finset_sum _ fun j _ => I (P i).1 j]; /-> ⊢ ∑ i_1 ∈ A, ∫ (a : Cf), pr c f i a * pr c f i_1 a ∂volume ≤ B * ∫ (x : Cf), f x * pr c f i x -/ exact (Finset.sum_le_sum (l i hi)).trans (by simp [hi])
  apply le_of_mul_le_mul_left _ B0; unfold NN; /-> ⊢ B * ∑ i ∈ A, ∫ (x : Cf), f x * pr c f i x ≤ B * (B * ∫ (x : Cf), f x ^ 2) -/ linarith
end
noncomputable section
set_option maxHeartbeats 1000000
open MeasureTheory Set Filter Real Topology
def UB (A : Finset (Fin 8)) (U : ℝ) := ∀ᶠ a in 𝓝[>] 0, ∃ e > 0, ∀ f, Nr e f → ∑ i ∈ A, ∫ x, spike a ‖x i-OO‖*f x^2 ≤ U
lemma ub (c : Cert) {A} (hA : Sp A) {B U : ℝ} (hB : ∫ r in Ioo 0 LL, r^2*c.X r^2 = B) (B0 : 0 < B) (hU : 1+A.card*c.mu+c.s LL*B < c.ka*U) : UB A U := by
  obtain ⟨C,C0,O⟩ := one c
  --> C : ℝ;  C0 : 0 ≤ C
  --> O : ∀ (a : ℝ), 0 < a → a ≤ 1 → ∀ (f : Space → ℝ), Test f → 0 ≤ ∫ (y : Space), (jG (c.G a) y (f y) fun k => (fderiv ℝ f y) (ee k)) + (C * a * (f y ^ 2 / ‖y - OO‖ ^ 2) + (c.mu + 27 ^ 2 * c.ka * a - c.ka * spike a ‖y - OO‖) * f y ^ 2) + c.s LL / (4 * π) * (f y * (c.ch y * ∫ (z : Space), c.ch z * f z))
  obtain ⟨K,K0,hK⟩ := kb
  --> K : ℝ;  K0 : 0 ≤ K;  hK : ∀ e ≤ 1, ∀ (f : Cf → ℝ), Nr e f → KK f ≤ K
  have ev : ∀ᶠ a in 𝓝 (0:ℝ), 1+A.card*(C*a*(4*K)+(c.mu+27^2*c.ka*a))+c.s LL*B < c.ka*U := ContinuousAt.eventually_lt (by fun_prop) (by fun_prop) (by simpa using hU)
  filter_upwards [nhdsWithin_le_nhds ev, Ioo_mem_nhdsGT one_pos] with a hu ⟨a0,a1⟩
  --> a : ℝ;  hu : 1 + ↑A.card * (C * a * (4 * K) + (c.mu + 27 ^ 2 * c.ka * a)) + c.s LL * B < c.ka * U
  --> a0 : 0 < a;  a1 : a < 1
  --> ⊢ ∃ e > 0, ∀ (f : Cf → ℝ), Nr e f → ∑ i ∈ A, ∫ (x : Cf), spike a ‖x i - OO‖ * f x ^ 2 ≤ U
  obtain ⟨e,e0,e1,k⟩ := key (c.G a) (c.sm.mul (by unfold ww; fun_prop (disch := intros; positivity))) (fun r h => mul_pos (c.pos r h) (wwf a0 r).1) (by simp [c.dG a0, c.z])
  --> e : ℝ;  e0 : e > 0;  e1 : e ≤ 1
  --> k : ∀ (f : Cf → ℝ), Nr e f → (∀ (i : Fin 8), Integrable (fun x => jG (c.G a) (x i) (f x) fun k => D f i k x) volume) ∧ ∀ (A : Finset (Fin 8)), Sp A → (∑ i ∈ A, ∫ (x : Cf), jG (c.G a) (x i) (f x) fun k => D f i k x) ≤ 1
  refine ⟨e,e0,fun f N => ?_⟩
  --> f : Cf → ℝ;  N : Nr e f
  obtain ⟨I,J⟩ := k f N
  --> I : ∀ (i : Fin 8), Integrable (fun x => jG (c.G a) (x i) (f x) fun k => D f i k x) volume
  --> J : ∀ (A : Finset (Fin 8)), Sp A → (∑ i ∈ A, ∫ (x : Cf), jG (c.G a) (x i) (f x) fun k => D f i k x) ≤ 1
  have kK := hK e e1 f N
  --> kK : KK f ≤ K
  obtain ⟨h,p,n,-⟩ := N
  --> h : Test f;  p : Pauli 5 f;  n : NN f = 1
  have ck : HasCompactSupport c.ch := .intro (isCompact_closedBall OO LL) fun y k => by
    --> y : Space;  k : y ∉ Metric.closedBall OO LL  ⊢ c.ch y = 0
    simp [dist_eq_norm] at k; /-> k : LL < ‖y - OO‖ -/ simp [Cert.ch, k.le, c.z]
  have P := mul_le_mul_of_nonneg_left (pauli c.cch ck h p hA (B := 4*π*B) (by positivity) (by rw [c.nch, hB])) (div_nonneg c.s0 (show 0 ≤ 4*π by positivity))
  --> P : c.s LL / (4 * π) * ∑ i ∈ A, ∫ (x : Cf), f x * pr c.ch f i x ≤ c.s LL / (4 * π) * (4 * π * B * NN f)
  rw [n, show c.s LL/(4*π)*(4*π*B*1) = c.s LL*B by field_simp] at P
  --> P : c.s LL / (4 * π) * ∑ i ∈ A, ∫ (x : Cf), f x * pr c.ch f i x ≤ c.s LL * B
  have := csp a0
  --> this : Continuous (spike a)
  have l := fun i (_ : i ∈ A) => show c.ka*∫ x, spike a ‖x i-OO‖*f x^2 ≤ (∫ x, jG (c.G a) (x i) (f x) (fun k => D f i k x))+(C*a*(4*K)+(c.mu+27^2*c.ka*a))+c.s LL/(4*π)*∫ x, f x*pr c.ch f i x by
    obtain ⟨i1,H⟩ := hardy h i (fun _ => OO) continuous_const (by simp)
    --> i1 : Integrable (fun x => f x ^ 2 / ‖x i - OO‖ ^ 2) volume
    --> H : ∫ (x : Cf), f x ^ 2 / ‖x i - OO‖ ^ 2 ≤ 4 * KK f
    have := (prc c.cch ck h i).1
    --> this : Continuous (pr c.ch f i)
    have i2 : Integrable fun x => (c.mu+27^2*c.ka*a-c.ka*spike a ‖x i-OO‖)*f x^2 := by tint h
    have i3 : Integrable fun x => c.s LL/(4*π)*(f x*pr c.ch f i x) := by tint h
    have i4 := (i1.const_mul (C*a)).fun_add i2
    --> i4 : Integrable (fun i_1 => C * a * (f i_1 ^ 2 / ‖i_1 i - OO‖ ^ 2) + (c.mu + 27 ^ 2 * c.ka * a - c.ka * spike a ‖i_1 i - OO‖) * f i_1 ^ 2) volume
    have s := slice i (((I i).fun_add i4).fun_add i3) fun x => by
      --> x : Fin 8 → Space
      --> ⊢ 0 ≤ ∫ (y : Space), (jG (c.G a) (Function.update x i y i) (f (Function.update x i y)) fun k => D f i k (Function.update x i y)) + (C * a * (f (Function.update x i y) ^ 2 / ‖Function.update x i y i - OO‖ ^ 2) + (c.mu + 27 ^ 2 * c.ka * a - c.ka * spike a ‖Function.update x i y i - OO‖) * f (Function.update x i y) ^ 2) + c.s LL / (4 * π) * (f (Function.update x i y) * pr c.ch f i (Function.update x i y))
      simpa only [h.dsl, pr, Function.update_self, Function.update_idem] using O a a0 a1.le _ (h.sl x i)
    --> s : 0 ≤ ∫ (x : Cf), (jG (c.G a) (x i) (f x) fun k => D f i k x) + (C * a * (f x ^ 2 / ‖x i - OO‖ ^ 2) + (c.mu + 27 ^ 2 * c.ka * a - c.ka * spike a ‖x i - OO‖) * f x ^ 2) + c.s LL / (4 * π) * (f x * pr c.ch f i x)
    rw [integral_add ((I i).fun_add i4) i3, integral_add (I i) i4, integral_add (i1.const_mul _) i2] at s
    --> s : 0 ≤ ∫ (a_1 : Cf), jG (c.G a) (a_1 i) (f a_1) fun k => D f i k a_1 ∂volume + ((∫ (a_1 : Cf), C * a * (f a_1 ^ 2 / ‖a_1 i - OO‖ ^ 2)) + ∫ (a_1 : Cf), (c.mu + 27 ^ 2 * c.ka * a - c.ka * spike a ‖a_1 i - OO‖) * f a_1 ^ 2) + ∫ (a : Cf), c.s LL / (4 * π) * (f a * pr c.ch f i a) ∂volume
    simp only [sub_mul, mul_assoc c.ka] at s
    --> s : 0 ≤ … + (… + ∫ (a_1 : Cf), (c.mu + 27 ^ 2 * c.ka * a) * f a_1 ^ 2 - c.ka * (spike a ‖a_1 i - OO‖ * f a_1 ^ 2)) + …
    rw [integral_sub (h.i2.const_mul _) (by tint h)] at s
    --> s : 0 ≤ … + (… + ((∫ (a_1 : Cf), …) - ∫ (a_1 : Cf), …)) + …
    simp only [integral_const_mul] at s
    --> s : 0 ≤ … + ((C * a * ∫ (a : Cf), f a ^ 2 / ‖a i - OO‖ ^ 2) + (((c.mu + 27 ^ 2 * c.ka * a) * ∫ (a : Cf), f a ^ 2) - c.ka * ∫ (a_1 : Cf), spike a ‖a_1 i - OO‖ * f a_1 ^ 2)) + c.s LL / (4 * π) * ∫ (a : Cf), f a * pr c.ch f i a ∂volume
    rw [← NN, n] at s
    --> s : 0 ≤ … + (… + ((c.mu + 27 ^ 2 * c.ka * a) * 1 - …)) + …
    linarith [mul_le_mul_of_nonneg_left (H.trans (show _ ≤ 4*K by linarith)) (mul_nonneg C0 a0.le)]
  --> l : ∀ i ∈ A, c.ka * ∫ (x : Cf), spike a ‖x i - OO‖ * f x ^ 2 ≤ (∫ (x : Cf), jG (c.G a) (x i) (f x) fun k => D f i k x) + (C * a * (4 * K) + (c.mu + 27 ^ 2 * c.ka * a)) + c.s LL / (4 * π) * ∫ (x : Cf), f x * pr c.ch f i x
  have l := Finset.sum_le_sum l
  --> l : ∑ i ∈ A, … ≤ ∑ i ∈ A, (… + …)
  simp only [Finset.sum_add_distrib, Finset.sum_const, nsmul_eq_mul] at l
  --> l : … ≤ (∑ x ∈ A, ∫ (x_1 : Cf), jG (c.G a) (x_1 x) (f x_1) fun k => D f x k x_1) + (↑A.card * (C * a * (4 * K)) + (↑A.card * c.mu + ↑A.card * (27 ^ 2 * c.ka * a))) + ∑ x ∈ A, c.s LL / (4 * π) * ∫ (x_1 : Cf), f x_1 * pr c.ch f x x_1
  simp only [← Finset.mul_sum] at l
  --> l : c.ka * ∑ i ∈ A, … ≤ … + c.s LL / (4 * π) * ∑ i ∈ A, ∫ (x : Cf), f x * pr c.ch f i x
  apply le_of_mul_le_mul_left _ c.ka0
  --> ⊢ c.ka * ∑ i ∈ A, ∫ (x : Cf), spike a ‖x i - OO‖ * f x ^ 2 ≤ c.ka * U
  linarith [J A hA]
lemma fin {U V : ℝ} (u : UB {i | i.val < 5} U) (v : UB {i | ¬ i.val < 5} V) (U0 : 0 ≤ U) (V0 : 0 ≤ V) : -V ≤ quantity ∧ quantity ≤ U := by
  have E : ∀ᶠ a in 𝓝[>] 0, MM.groundValue (mean (spinSum 5 fun y => spike a ‖y-OO‖)) ∈ Icc (-V) U := by
    filter_upwards [u,v,self_mem_nhdsWithin] with a ⟨e,e0,u⟩ ⟨d,d0,v⟩ a0
    --> a e : ℝ;  e0 : e > 0
    --> u : ∀ (f : Cf → ℝ), Nr e f → ∑ i with ↑i < 5, ∫ (x : Cf), spike a ‖x i - OO‖ * f x ^ 2 ≤ U;  d : ℝ
    --> d0 : d > 0
    --> v : ∀ (f : Cf → ℝ), Nr d f → ∑ i with ¬↑i < 5, ∫ (x : Cf), spike a ‖x i - OO‖ * f x ^ 2 ≤ V
    --> a0 : a ∈ Ioi 0
    have := csp a0
    --> this : Continuous (spike a)
    have t0 : 0 < min e d/2 := by positivity
    have b : ∀ f, MM.IsState f → MM.energy f ≤ E0+min e d/2 → mean (spinSum 5 fun y => spike a ‖y-OO‖) f ∈ Icc (-V) U := fun f ⟨s,k,p,n⟩ l => by
      --> f : (Fin 8 → Space) → ℝ;  x✝ : MM.IsState f;  l : MM.energy f ≤ E0 + min e d / 2
      --> s : ContDiff ℝ (↑⊤) f;  k : HasCompactSupport f;  p : MM.Allowed f
      --> n : ∫ (x : Fin 8 → Space), f x ^ 2 = 1  ⊢ mean (spinSum 5 fun y => spike a ‖y - OO‖) f ∈ Icc (-V) U
      have h : Test f := ⟨s,k⟩
      rw [h.en E0, NN, n] at l
      --> l : (1 / 2 * ∫ (x : Cf), qq E0 f x) + E0 * 1 ≤ E0 + min e d / 2
      have u := u f ⟨h,p,n,by linarith [min_le_left e d]⟩
      --> u : ∑ i with ↑i < 5, ∫ (x : Cf), spike a ‖x i - OO‖ * f x ^ 2 ≤ U
      have v := v f ⟨h,p,n,by linarith [min_le_right e d]⟩
      --> v : ∑ i with ¬↑i < 5, ∫ (x : Cf), spike a ‖x i - OO‖ * f x ^ 2 ≤ V
      have I : ∀ i, Integrable fun x : Cf => spike a ‖x i-OO‖*f x^2 := fun i => by tint h
      have z : ∀ A : Finset (Fin 8), 0 ≤ ∑ i ∈ A, ∫ x : Cf, spike a ‖x i-OO‖*f x^2 := fun A => by unfold spike; /-> A : Finset (Fin 8)  ⊢ 0 ≤ ∑ i ∈ A, ∫ (x : Cf), 3 * a ^ 2 / (4 * π * √(‖x i - OO‖ ^ 2 + a ^ 2) ^ 5) * f x ^ 2 -/ positivity
      simp only [mean, spinSum, Finset.sum_ite, Finset.sum_neg_distrib, ← sub_eq_add_neg, sub_mul, Finset.sum_mul]
      --> ⊢ ∫ (x : Fin 8 → Space), ∑ i with ↑i < 5, spike a ‖x i - OO‖ * f x ^ 2 - ∑ i with ¬↑i < 5, spike a ‖x i - OO‖ * f x ^ 2 ∈ Icc (-V) U
      rw [integral_sub (integrable_finset_sum _ fun i _ => I i) (integrable_finset_sum _ fun i _ => I i), integral_finset_sum _ fun i _ => I i, integral_finset_sum _ fun i _ => I i]
      --> ⊢ ∑ i with ↑i < 5, ∫ (a_1 : Cf), spike a ‖a_1 i - OO‖ * f a_1 ^ 2 ∂volume - ∑ i with ¬↑i < 5, ∫ (a_1 : Cf), spike a ‖a_1 i - OO‖ * f a_1 ^ 2 ∂volume ∈ Icc (-V) U
      constructor <;> linarith [z {i | i.val < 5}, z {i | ¬ i.val < 5}]
    generalize mean (spinSum 5 fun y => spike a ‖y-OO‖) = F at *
    --> F : ((Fin 8 → Space) → ℝ) → ℝ
    --> b : ∀ (f : (Fin 8 → Space) → ℝ), MM.IsState f → MM.energy f ≤ E0 + min e d / 2 → F f ∈ Icc (-V) U
    --> ⊢ MM.groundValue F ∈ Icc (-V) U
    unfold Particles.groundValue
    --> ⊢ sSup {a | ∃ ε > 0, ∀ (ψ : (Fin 8 → Space) → ℝ), MM.IsState ψ → MM.energy ψ ≤ MM.groundEnergy + ε → a ≤ F ψ} ∈ Icc (-V) U
    by_cases n : ∃ f, MM.IsState f
    --> n : ∃ f, MM.IsState f
    · have ub : ∀ z ∈ {a | ∃ ε > 0, ∀ ψ, MM.IsState ψ → MM.energy ψ ≤ MM.groundEnergy+ε → a ≤ F ψ}, z ≤ U := fun z ⟨c,c0,k⟩ => by
        --> z : ℝ
        --> x✝ : z ∈ {a | ∃ ε > 0, ∀ (ψ : (Fin 8 → Space) → ℝ), MM.IsState ψ → MM.energy ψ ≤ MM.groundEnergy + ε → a ≤ F ψ}
        --> c : ℝ;  c0 : c > 0
        --> k : ∀ (ψ : (Fin 8 → Space) → ℝ), MM.IsState ψ → MM.energy ψ ≤ MM.groundEnergy + c → z ≤ F ψ  ⊢ z ≤ U
        obtain ⟨_,⟨f,s,rfl⟩,l⟩ := exists_lt_of_csInf_lt (Set.Nonempty.image MM.energy (s := {f | MM.IsState f}) n) (lt_min (lt_add_of_pos_right E0 c0) (lt_add_of_pos_right E0 t0))
        --> f : (Fin 8 → Space) → ℝ;  s : f ∈ {f | MM.IsState f}
        --> l : MM.energy f < min (E0 + c) (E0 + min e d / 2)
        rw [lt_min_iff] at l
        --> l : MM.energy f < E0 + c ∧ MM.energy f < E0 + min e d / 2
        exact (k f s l.1.le).trans (b f s l.2.le).2
      exact ⟨le_csSup ⟨U,ub⟩ ⟨_,t0,fun f s l => (b f s l).1⟩, Real.sSup_le ub U0⟩
    --> n : ¬∃ f, MM.IsState f
    · simp [not_exists.1 n, exists_gt, U0, V0]
  exact ⟨le_liminf_of_le (isCoboundedUnder_ge_of_eventually_le _ (E.mono fun _ h => h.2)) (E.mono fun _ h => h.1),
    liminf_le_of_frequently_le (E.mono fun _ h => h.2).frequently (isBoundedUnder_of_eventually_ge (E.mono fun _ h => h.1))⟩
end
noncomputable section
set_option maxHeartbeats 1000000
open MeasureTheory Set Filter Real Topology
abbrev Po := List ℤ
def ev : Po → ℝ → ℝ | [], _ => 0 | a::p, r => a+r*ev p r
def ad : Po → Po → Po := List.rec id fun a p k q => List.casesOn q (a::p) fun b q => Int.add a b::k q
def sc (c : ℤ) : Po → Po := List.rec [] fun a _ k => Int.mul c a::k
def ml : Po → Po → Po | [], _ => [] | a::p, q => ad (sc a q) (0::ml p q)
def de : Po → Po | [] => [] | _::p => ad p (0::de p)
infixl:65 " ⊹ " => ad
infixr:70 " ⋆⋆ " => ml
lemma ead (p q r) : ev (ad p q) r = ev p r+ev q r := by
  induction p generalizing q with
  --> ⊢ ev ([] ⊹ q) r = ev [] r + ev q r
  | nil => simp [ad,ev]
  --> a : ℤ;  p : List ℤ;  h : ∀ (q : Po), ev (p ⊹ q) r = ev p r + ev q r
  --> ⊢ ev (a :: p ⊹ q) r = ev (a :: p) r + ev q r
  | cons a p h => cases q with
    --> ⊢ ev (a :: p ⊹ []) r = ev (a :: p) r + ev [] r
    | nil => simp [ad,ev]
    --> b : ℤ;  q : List ℤ  ⊢ ev (a :: p ⊹ b :: q) r = ev (a :: p) r + ev (b :: q) r
    | cons b q => change ev ((a+b)::ad p q) r = _; simp [ev,h]; /-> ⊢ ↑a + ↑b + r * (ev p r + ev q r) = ↑a + r * ev p r + (↑b + r * ev q r) -/ ring
lemma esc (c p r) : ev (sc c p) r = c*ev p r := by
  induction p with
  --> ⊢ ev (sc c []) r = ↑c * ev [] r
  | nil => simp [sc,ev]
  --> a : ℤ;  p : List ℤ;  h : ev (sc c p) r = ↑c * ev p r  ⊢ ev (sc c (a :: p)) r = ↑c * ev (a :: p) r
  | cons a p h => change ev ((c*a)::sc c p) r = _; simp [ev,h]; /-> ⊢ ↑c * ↑a + r * (↑c * ev p r) = ↑c * (↑a + r * ev p r) -/ ring
lemma eml (p q r) : ev (ml p q) r = ev p r*ev q r := by
  induction p <;> simp [ml,ev,ead,esc, *]; /-> head✝ : ℤ;  tail✝ : List ℤ;  tail_ih✝ : ev (tail✝ ⋆⋆ q) r = ev tail✝ r * ev q r  ⊢ ↑head✝ * ev q r + r * (ev tail✝ r * ev q r) = (↑head✝ + r * ev tail✝ r) * ev q r -/ ring
lemma dev (p r) : HasDerivAt (ev p) (ev (de p) r) r := by
  induction p with
  --> ⊢ HasDerivAt (ev []) (ev (de []) r) r
  | nil => exact hasDerivAt_const r (0:ℝ)
  --> a : ℤ;  p : List ℤ;  h : HasDerivAt (ev p) (ev (de p) r) r
  --> ⊢ HasDerivAt (ev (a :: p)) (ev (de (a :: p)) r) r
  | cons a p h => exact (((hasDerivAt_id' r).fun_mul h).const_add (a:ℝ)).congr_deriv (by simp [de,ev,ead])
lemma sev (p) : ContDiff ℝ (⊤ : ℕ∞) (ev p) := by
  induction p with
  --> ⊢ ContDiff ℝ (↑⊤) (ev [])
  | nil => exact contDiff_const (c := (0:ℝ))
  --> a : ℤ;  p : List ℤ;  h : ContDiff ℝ (↑⊤) (ev p)  ⊢ ContDiff ℝ (↑⊤) (ev (a :: p))
  | cons a p h => exact (contDiff_const (c := (a:ℝ))).add (contDiff_id.mul h)
lemma cev (p) : Continuous (ev p) := (sev p).continuous
def pw (d : ℤ) : Po → Po | [] => [d] | _::p => sc d (ad (pw d p) (0::pw d p))
def mob (a b d : ℤ) : Po → Po | [] => [] | c::p => ad (sc c (pw d (c::p))) (ad (sc a (mob a b d p)) (0::sc b (mob a b d p)))
def okk (p : Po) : Bool := p.all (0 ≤ ·) && 0 < p.headD 0
lemma ev0 {x : ℝ} (h : 0 ≤ x) (p : Po) (k : ∀ a ∈ p, 0 ≤ a) : 0 ≤ ev p x := by
  induction p with
  --> k : ∀ a ∈ [], 0 ≤ a  ⊢ 0 ≤ ev [] x
  | nil => rfl
  --> a : ℤ;  p : List ℤ;  i : (∀ a ∈ p, 0 ≤ a) → 0 ≤ ev p x;  k : ∀ a_1 ∈ a :: p, 0 ≤ a_1
  --> ⊢ 0 ≤ ev (a :: p) x
  | cons a p i => rw [List.forall_mem_cons] at k; have := i k.2; have := k.1; unfold ev; /-> k : 0 ≤ a ∧ ∀ x ∈ p, 0 ≤ x;  this✝ : 0 ≤ ev p x;  this : 0 ≤ a  ⊢ 0 ≤ ↑a + x * ev p x -/ positivity
def Ps (p : Po) (a b : ℤ) := ∀ r : ℝ, a/100025 ≤ r → r < b/100025 → 0 < ev p r
lemma Ps.j {p a b c} (h : Ps p a b) (k : Ps p b c) : Ps p a c := fun r x y => (lt_or_ge _ _).elim (h r x) (k r · y)
lemma ps {p} (a b) (h : okk (mob a b 100025 p) = true) : Ps p a b := fun r u v => by
  --> ⊢ 0 < ev p r
  obtain ⟨x,x0,e⟩ : ∃ x : ℝ, 0 ≤ x ∧ x*(b/100025-r) = r-a/100025 := ⟨_, div_nonneg (sub_nonneg.2 u) (sub_pos.2 v).le, div_mul_cancel₀ _ (sub_pos.2 v).ne'⟩
  have : ∀ p, 0 < ev (pw 100025 p) x ∧ ev (mob a b 100025 p) x = ev (pw 100025 p) x*ev p r := fun p => by
    --> h : okk (mob a b 100025 p✝) = true
    --> ⊢ 0 < ev (pw 100025 p) x ∧ ev (mob a b 100025 p) x = ev (pw 100025 p) x * ev p r
    induction p with
    --> h : okk (mob a b 100025 p) = true
    --> ⊢ 0 < ev (pw 100025 []) x ∧ ev (mob a b 100025 []) x = ev (pw 100025 []) x * ev [] r
    | nil => simp [pw,mob,ev]
    | cons c p h =>
      --> c : ℤ;  p : List ℤ
      --> h : 0 < ev (pw 100025 p) x ∧ ev (mob a b 100025 p) x = ev (pw 100025 p) x * ev p r
      --> ⊢ 0 < ev (pw 100025 (c :: p)) x ∧ ev (mob a b 100025 (c :: p)) x = ev (pw 100025 (c :: p)) x * ev (c :: p) r
      have := h.1
      --> this : 0 < ev (pw 100025 p) x
      simp only [pw,mob,ev,ead,esc,h.2]; push_cast
      --> ⊢ 0 < 100025 * (ev (pw 100025 p) x + (0 + x * ev (pw 100025 p) x)) ∧ ↑c * (100025 * (ev (pw 100025 p) x + (0 + x * ev (pw 100025 p) x))) + (↑a * (ev (pw 100025 p) x * ev p r) + (0 + x * (↑b * (ev (pw 100025 p) x * ev p r)))) = 100025 * (ev (pw 100025 p) x + (0 + x * ev (pw 100025 p) x)) * (↑c + r * ev p r)
      exact ⟨by positivity, by linear_combination 100025*ev (pw 100025 p) x*ev p r*e⟩
  rw [← mul_pos_iff_of_pos_left (this p).1, ← (this p).2]
  --> ⊢ 0 < ev (mob a b 100025 p) x
  generalize mob a b 100025 p = q at h
  --> q : Po;  h : okk q = true  ⊢ 0 < ev q x
  cases q with
  --> h : okk [] = true  ⊢ 0 < ev [] x
  | nil => simp [okk] at h
  --> c : ℤ;  q : List ℤ;  h : okk (c :: q) = true  ⊢ 0 < ev (c :: q) x
  | cons c q => simp [okk] at h; have := ev0 x0 q h.1.2; have := h.2; unfold ev; /-> h : (0 ≤ c ∧ ∀ x ∈ q, 0 ≤ x) ∧ 0 < c;  this✝ : 0 ≤ ev q x;  this : 0 < c  ⊢ 0 < ↑c + x * ev q x -/ positivity
lemma Ps.u {p} (h : Ps p 0 44011) {r} (k : r ∈ Ico 0 LL) : 0 < ev p r := h r (by simpa using k.1) (k.2.trans_eq (by norm_num [LL]))
def itg : Po → ℕ → ℚ | [], _ => 0 | a::p, k => a*(11/25)^(k+1)/(k+1)+itg p (k+1)
lemma eitg (p k) : ∫ r in Ioo 0 LL, r^k*ev p r = itg p k := by
  induction p generalizing k with
  --> ⊢ ∫ (r : ℝ) in Ioo 0 LL, r ^ k * ev [] r = ↑(itg [] k)
  | nil => simp [ev,itg]
  | cons a p h =>
    --> a : ℤ;  p : List ℤ;  h : ∀ (k : ℕ), ∫ (r : ℝ) in Ioo 0 LL, r ^ k * ev p r = ↑(itg p k)
    --> ⊢ ∫ (r : ℝ) in Ioo 0 LL, r ^ k * ev (a :: p) r = ↑(itg (a :: p) k)
    have := cev p
    --> this : Continuous (ev p)
    simp only [ev, itg, mul_add, ← mul_assoc, ← pow_succ]
    --> ⊢ ∫ (r : ℝ) in Ioo 0 LL, r ^ k * ↑a + r ^ (k + 1) * ev p r = ↑(↑a * (11 / 25) ^ (k + 1) / (↑k + 1) + itg p (k + 1))
    rw [integral_add ci ci, h, ioo LL0.le]; simp [LL]; /-> ⊢ (11 / 25) ^ (k + 1) / (↑k + 1) * ↑a = ↑a * (11 / 25) ^ (k + 1) / (↑k + 1) -/ ring
def eq1 : Po → ℚ | [] => 0 | a::p => a+11/25*eq1 p
lemma eeq (p) : ev p LL = eq1 p := by induction p <;> simp_all [ev,eq1,LL]
structure Da where
  (P p o q s X : Po)
  mu : ℕ
namespace Da
variable (d : Da)
def Z : Po := [11,-25]
def K := sc 1800000 d.P
def P2 := Z ⋆⋆ Z ⋆⋆ d.P
def h := sc 900000 (Z ⋆⋆ de d.P ⊹ sc (-50) d.P)
def rz (p : Po) : Po := 0::Z ⋆⋆ p
def cP := [561231,0,328900] ⋆⋆ d.P2
def x2 : Po := 0::0::Z ⋆⋆ d.X
def b := sc 5 (Z ⋆⋆ d.h ⊹ sc (-28800000) d.P2 ⊹ [0,0,d.mu])
def A := d.K ⋆⋆ (d.b ⊹ [0,-252,0,-540] ⋆⋆ d.cP ⊹ sc 5 (de (rz d.p)) ⊹ sc 10 (rz d.q) ⋆⋆ d.x2) ⊹ [0,-5] ⋆⋆ (d.h ⊹ d.p) ⋆⋆ (d.h ⊹ d.p)
def B := d.K ⋆⋆ (de (rz d.q) ⊹ d.s ⋆⋆ d.x2) ⊹ [0,-1] ⋆⋆ (d.h ⊹ d.p) ⋆⋆ d.q
def C := d.K ⋆⋆ de d.s ⊹ [0,-1] ⋆⋆ d.q ⋆⋆ d.q
def T := d.A ⋆⋆ d.C ⊹ sc (-5) (d.B ⋆⋆ d.B)
def N := d.K ⋆⋆ ([0,1] ⋆⋆ (d.b ⊹ [0,-272,-180] ⋆⋆ d.cP ⊹ sc 5 (de (rz d.o))) ⊹ sc 18000000 d.P2) ⊹ [0,0,-5] ⋆⋆ (d.h ⊹ d.o) ⋆⋆ (d.h ⊹ d.o)
def nb := itg (Z ⋆⋆ Z ⋆⋆ d.X ⋆⋆ d.X) 2
lemma bound (hP : Ps d.P 0 44011) (hC : Ps d.C 0 44011) (hT : Ps d.T 0 44011) (hN : Ps d.N 0 44011) {S} (hS : Sp S) (U : ℚ)
    (k : 0 ≤ eq1 d.s ∧ 1 ≤ d.P.headD 0 ∧ 0 < d.nb ∧ 1+S.card*d.mu+eq1 d.s*d.nb < (3/2*(217800000*d.P.headD 0)-1)*(4*3.141592/3)*U ∧ 0 ≤ U) : UB S U := by
  have z : ev Z LL = 0 := by norm_num [Z,ev,LL]
  have eZ : ∀ r, ev Z r = 11-25*r := fun r => by simp [Z,ev]; /-> r : ℝ  ⊢ 11 + -(r * 25) = 11 - 25 * r -/ ring
  have p0 : ev d.P 0 = d.P.headD 0 := by cases d.P <;> simp [ev]
  have p1 : (1:ℝ) ≤ d.P.headD 0 := mod_cast k.2.1
  have k0 : ∀ r ∈ Ico 0 LL, 0 < ev d.K r := fun r h => by have := hP.u h; rw [K,esc]; /-> r : ℝ;  h : r ∈ Ico 0 LL;  this : 0 < ev d.P r  ⊢ 0 < ↑1800000 * ev d.P r -/ positivity
  let c : Cert := {
    P := fun r => ev Z r^2*ev d.K r, P' := fun r => 2*ev Z r*ev d.h r
    p := _, p' := _, o := _, o' := _, q := _, q' := _, s := _, s' := _, X := ev (Z ⋆⋆ d.X), mu := d.mu
    sm := ((sev _).pow 2).mul (sev _)
    dP := fun r => by
      --> r : ℝ  ⊢ HasDerivAt (fun r => ev Z r ^ 2 * ev d.K r) (2 * ev Z r * ev d.h r) r
      simp only [K,esc]
      --> ⊢ HasDerivAt (fun r => ev Z r ^ 2 * (↑1800000 * ev d.P r)) (2 * ev Z r * ev d.h r) r
      exact ((dsq (dev Z r)).fun_mul ((dev d.P r).const_mul _)).congr_deriv (by simp [h,esc,ead,eml,Z,de,ev]; /-> ⊢ -(2 * ((11 + -(r * 25)) * 25) * (1800000 * ev d.P r)) + (11 + -(r * 25)) ^ 2 * (1800000 * ev (de d.P) r) = 2 * (11 + -(r * 25)) * (900000 * ((11 + -(r * 25)) * ev (de d.P) r + -(50 * ev d.P r))) -/ ring)
    dp := dev (rz d.p), d0 := dev (rz d.o), dq := dev (rz d.q), ds := dev d.s
    cn := ⟨(continuous_const.mul (cev _)).mul (cev _), cev _, cev _, cev _, cev _⟩
    z := by simp [rz,ev,eml,z]
    m0 := by positivity
    s0 := by rw [eeq]; /-> ⊢ 0 ≤ ↑(eq1 d.s) -/ exact_mod_cast k.1
    P0 := by simp only [eZ,K,esc,p0]; push_cast; /-> ⊢ 1 ≤ (11 - 25 * 0) ^ 2 * (1800000 * ↑(List.headD d.P 0)) -/ linarith
    pos := fun r h => mul_pos (pow_pos (by have := h.2; rw [eZ]; unfold LL at this; linarith) 2) (k0 r h)
    h1 := fun r hr x u m => by
      --> r : ℝ;  hr : r ∈ Ioo 0 LL;  x u m : ℝ
      --> ⊢ 0 ≤ r * (ev Z r ^ 2 * ev d.K r) * x ^ 2 + (r * (2 * ev Z r * ev d.h r) + 2 * ev (rz d.p) r) * u * x + 2 * ev (rz d.q) r * x * m + (2 * ev Z r * ev d.h r / 2 - (16 + (2.8 * r + 6 * r ^ 3) * cc r) * (ev Z r ^ 2 * ev d.K r) + ↑d.mu * r ^ 2 + ev (de (rz d.p)) r + 2 * ev (rz d.q) r * ev (Z ⋆⋆ d.X) r * r ^ 2) * u ^ 2 + 2 * (ev (de (rz d.q)) r + ev d.s r * ev (Z ⋆⋆ d.X) r * r ^ 2) * u * m + ev (de d.s) r * m ^ 2
      have i := Ioo_subset_Ico_self hr
      --> i : r ∈ Ico 0 LL
      have t := hT.u i; have c := hC.u i; have r0 := hr.1
      --> t : 0 < ev d.T r;  c : 0 < ev d.C r;  r0 : 0 < r
      have : 0 ≤ ev d.A r/5*u^2+2*ev d.B r*u*m+ev d.C r*m^2 := by
        apply nonneg_of_mul_nonneg_right _ c
        --> ⊢ 0 ≤ ev d.C r * (ev d.A r / 5 * u ^ 2 + 2 * ev d.B r * u * m + ev d.C r * m ^ 2)
        simp only [T,ead,eml,esc] at t; push_cast at t
        --> t : 0 < ev d.A r * ev d.C r + -5 * (ev d.B r * ev d.B r)
        linarith [mul_nonneg t.le (sq_nonneg u), sq_nonneg (ev d.C r*m+ev d.B r*u)]
      apply nonneg_of_mul_nonneg_right _ (k0 r i)
      --> ⊢ 0 ≤ ev d.K r * (… + ev (de d.s) r * m ^ 2)
      refine (add_nonneg this (mul_nonneg r0.le (sq_nonneg (ev d.K r*ev Z r*x+(ev d.h r+ev d.p r)*u+ev d.q r*m)))).trans_eq ?_
      --> ⊢ ev d.A r / 5 * u ^ 2 + 2 * ev d.B r * u * m + ev d.C r * m ^ 2 + r * (ev d.K r * ev Z r * x + (ev d.h r + ev d.p r) * u + ev d.q r * m) ^ 2 = …
      simp only [A,B,C,b,cP,x2,P2,K,rz,ead,eml,esc,ev,cc]; push_cast; ring
    h2 := fun r hr x y => by
      --> r : ℝ;  hr : r ∈ Ioo 0 LL;  x y : ℝ
      --> ⊢ 0 ≤ r ^ 2 * (ev Z r ^ 2 * ev d.K r) * x ^ 2 + r * (r * (2 * ev Z r * ev d.h r) + 2 * ev (rz d.o) r) * (y * x) + (r * (2 * ev Z r * ev d.h r / 2 - (16 + (2.8 * r + 2 * r * (r + 1 / 9)) * cc r) * (ev Z r ^ 2 * ev d.K r) + ↑d.mu * r ^ 2 + ev (de (rz d.o)) r) + 2 * (ev Z r ^ 2 * ev d.K r)) * y ^ 2
      have i := Ioo_subset_Ico_self hr
      --> i : r ∈ Ico 0 LL
      have := hN.u i
      --> this : 0 < ev d.N r
      apply nonneg_of_mul_nonneg_right _ (k0 r i)
      --> ⊢ 0 ≤ ev d.K r * (… + …)
      refine (show 0 ≤ ev d.N r/5*y^2+r^2*(ev d.K r*ev Z r*x+(ev d.h r+ev d.o r)*y)^2 by positivity).trans_eq ?_
      --> ⊢ ev d.N r / 5 * y ^ 2 + r ^ 2 * (ev d.K r * ev Z r * x + (ev d.h r + ev d.o r) * y) ^ 2 = …
      simp only [N,b,cP,P2,K,rz,ead,eml,esc,ev,cc]; push_cast; ring }
  refine ub c hS (B := d.nb) ?_ (mod_cast k.2.2.1) ?_
  --> ⊢ ∫ (r : ℝ) in Ioo 0 LL, r ^ 2 * c.X r ^ 2 = ↑d.nb
  · rw [nb, ← eitg]; congr 1; ext r; simp only [c,eml]; /-> r : ℝ  ⊢ r ^ 2 * (ev Z r * ev d.X r) ^ 2 = r ^ 2 * (ev Z r * (ev Z r * (ev d.X r * ev d.X r))) -/ ring
  --> ⊢ 1 + ↑S.card * c.mu + c.s LL * ↑d.nb < c.ka * ↑U
  · have l := (Rat.cast_lt (K := ℝ)).2 k.2.2.2.1
    --> l : ↑(1 + ↑S.card * ↑d.mu + eq1 d.s * d.nb) < ↑((3 / 2 * (217800000 * ↑(List.headD d.P 0)) - 1) * (4 * 3.141592 / 3) * U)
    have u : (0:ℝ) ≤ U := mod_cast k.2.2.2.2
    simp only [Cert.ka,c,eeq,eZ,K,esc,p0]
    --> ⊢ 1 + ↑S.card * ↑d.mu + ↑(eq1 d.s) * ↑d.nb < (3 / 2 * ((11 - 25 * 0) ^ 2 * (↑1800000 * ↑(List.headD d.P 0))) - 1) * (4 * π / 3) * ↑U
    push_cast at l ⊢
    --> l : 1 + ↑S.card * ↑d.mu + ↑(eq1 d.s) * ↑d.nb < … * ↑U
    --> ⊢ … < (3 / 2 * ((11 - 25 * 0) ^ 2 * (1800000 * ↑(List.headD d.P 0))) - 1) * (4 * π / 3) * ↑U
    linarith [mul_le_mul_of_nonneg_left pi_gt_d6.le (mul_nonneg u (show 0 ≤ 3/2*(217800000*(d.P.headD 0 : ℝ))-1 by linarith))]
end Da
lemma Ps.e {p q a b} (e : p = q) (h : Ps q a b) : Ps p a b := e ▸ h
end
section
set_option maxRecDepth 100000
set_option Elab.async false
def d5 : Da := ⟨[.ofNat (nat_lit 45913682523634305),.ofNat (nat_lit 3914806061856059196),.negSucc (nat_lit 230832013181852948086),.ofNat (na… (a table of numbers)
def P_5 : Po := [.ofNat (nat_lit 45913682523634305),.ofNat (nat_lit 3914806061856059196),.negSucc (nat_lit 230832013181852948086),.ofNat (na… (a table of numbers)
lemma P_5_0 : Ps P_5 0 28999 := ps _ _ (by decide +kernel)
lemma P_5_28999 : Ps P_5 28999 44011 := ps _ _ (by decide +kernel)
lemma hP5 : Ps d5.P 0 44011 := Ps.e (by decide +kernel) <| P_5_0.j <| P_5_28999
def C_5 : Po := [.ofNat (nat_lit 340790955125156436994674986605424719761000000),.ofNat (nat_lit 81363215982333442683134206896463376528430237… (a table of numbers)
lemma C_5_0 : Ps C_5 0 7116 := ps _ _ (by decide +kernel)
lemma C_5_7116 : Ps C_5 7116 19214 := ps _ _ (by decide +kernel)
lemma C_5_19214 : Ps C_5 19214 29760 := ps _ _ (by decide +kernel)
lemma C_5_29760 : Ps C_5 29760 38983 := ps _ _ (by decide +kernel)
lemma C_5_38983 : Ps C_5 38983 42911 := ps _ _ (by decide +kernel)
lemma C_5_42911 : Ps C_5 42911 43979 := ps _ _ (by decide +kernel)
lemma C_5_43979 : Ps C_5 43979 44011 := ps _ _ (by decide +kernel)
lemma hC5 : Ps d5.C 0 44011 := Ps.e (by decide +kernel) <| C_5_0.j <| C_5_7116.j <| C_5_19214.j <| C_5_29760.j <| C_5_38983.j <| C_5_42911.j <| C_5_43979
def T_5 : Po := [.ofNat (nat_lit 28679532090413273018448819508876905443007474393243457761584436511485143288014890000000000000),.negSucc (nat… (a table of numbers)
lemma T_5_0 : Ps T_5 0 2900 := ps _ _ (by decide +kernel)
lemma T_5_2900 : Ps T_5 2900 9564 := ps _ _ (by decide +kernel)
lemma T_5_9564 : Ps T_5 9564 19397 := ps _ _ (by decide +kernel)
lemma T_5_19397 : Ps T_5 19397 27824 := ps _ _ (by decide +kernel)
lemma T_5_27824 : Ps T_5 27824 36853 := ps _ _ (by decide +kernel)
lemma T_5_36853 : Ps T_5 36853 43226 := ps _ _ (by decide +kernel)
lemma T_5_43226 : Ps T_5 43226 44011 := ps _ _ (by decide +kernel)
lemma hT5 : Ps d5.T 0 44011 := Ps.e (by decide +kernel) <| T_5_0.j <| T_5_2900.j <| T_5_9564.j <| T_5_19397.j <| T_5_27824.j <| T_5_36853.j <| T_5_43226
def N_5 : Po := [.ofNat (nat_lit 8264462898590994665955355023654591210000000000000),.negSucc (nat_lit 55107099551250616082742209300029713809… (a table of numbers)
lemma N_5_0 : Ps N_5 0 1415 := ps _ _ (by decide +kernel)
lemma N_5_1415 : Ps N_5 1415 5357 := ps _ _ (by decide +kernel)
lemma N_5_5357 : Ps N_5 5357 17571 := ps _ _ (by decide +kernel)
lemma N_5_17571 : Ps N_5 17571 26794 := ps _ _ (by decide +kernel)
lemma N_5_26794 : Ps N_5 26794 37273 := ps _ _ (by decide +kernel)
lemma N_5_37273 : Ps N_5 37273 41116 := ps _ _ (by decide +kernel)
lemma N_5_41116 : Ps N_5 41116 43555 := ps _ _ (by decide +kernel)
lemma N_5_43555 : Ps N_5 43555 44011 := ps _ _ (by decide +kernel)
lemma hN5 : Ps d5.N 0 44011 := Ps.e (by decide +kernel) <| N_5_0.j <| N_5_1415.j <| N_5_5357.j <| N_5_17571.j <| N_5_26794.j <| N_5_37273.j <| N_5_41116.j <| N_5_43555
lemma u5 : UB {i | i.val < 5} (545.522 : ℚ) := d5.bound hP5 hC5 hT5 hN5 (by unfold Sp; decide +kernel) _ (by decide +kernel)
def d3 : Da := ⟨[.ofNat (nat_lit 45913682272091393),.ofNat (nat_lit 4026419643870127144),.negSucc (nat_lit 249490484560955990283),.ofNat (na… (a table of numbers)
def P_3 : Po := [.ofNat (nat_lit 45913682272091393),.ofNat (nat_lit 4026419643870127144),.negSucc (nat_lit 249490484560955990283),.ofNat (na… (a table of numbers)
lemma P_3_0 : Ps P_3 0 26828 := ps _ _ (by decide +kernel)
lemma P_3_26828 : Ps P_3 26828 44011 := ps _ _ (by decide +kernel)
lemma hP3 : Ps d3.P 0 44011 := Ps.e (by decide +kernel) <| P_3_0.j <| P_3_26828
def C_3 : Po := [.ofNat (nat_lit 366361880579373756947517515883315879221400000),.ofNat (nat_lit 88392628593879272631606330982511045032503225… (a table of numbers)
lemma C_3_0 : Ps C_3 0 6318 := ps _ _ (by decide +kernel)
lemma C_3_6318 : Ps C_3 6318 19279 := ps _ _ (by decide +kernel)
lemma C_3_19279 : Ps C_3 19279 28430 := ps _ _ (by decide +kernel)
lemma C_3_28430 : Ps C_3 28430 38138 := ps _ _ (by decide +kernel)
lemma C_3_38138 : Ps C_3 38138 43255 := ps _ _ (by decide +kernel)
lemma C_3_43255 : Ps C_3 43255 44011 := ps _ _ (by decide +kernel)
lemma hC3 : Ps d3.C 0 44011 := Ps.e (by decide +kernel) <| C_3_0.j <| C_3_6318.j <| C_3_19279.j <| C_3_28430.j <| C_3_38138.j <| C_3_43255
def T_3 : Po := [.ofNat (nat_lit 41279920160184931763029646615546315727548316711346208887106628304783340875665875400000000000),.negSucc (nat… (a table of numbers)
lemma T_3_0 : Ps T_3 0 2111 := ps _ _ (by decide +kernel)
lemma T_3_2111 : Ps T_3 2111 6873 := ps _ _ (by decide +kernel)
lemma T_3_6873 : Ps T_3 6873 19826 := ps _ _ (by decide +kernel)
lemma T_3_19826 : Ps T_3 19826 27154 := ps _ _ (by decide +kernel)
lemma T_3_27154 : Ps T_3 27154 35261 := ps _ _ (by decide +kernel)
lemma T_3_35261 : Ps T_3 35261 41618 := ps _ _ (by decide +kernel)
lemma T_3_41618 : Ps T_3 41618 43909 := ps _ _ (by decide +kernel)
lemma T_3_43909 : Ps T_3 43909 44011 := ps _ _ (by decide +kernel)
lemma hT3 : Ps d3.T 0 44011 := Ps.e (by decide +kernel) <| T_3_0.j <| T_3_2111.j <| T_3_6873.j <| T_3_19826.j <| T_3_27154.j <| T_3_35261.j <| T_3_41618.j <| T_3_43909
def N_3 : Po := [.ofNat (nat_lit 8264462808035546108206295038405232259600000000000),.negSucc (nat_lit 82113183064406766179354055642625124581… (a table of numbers)
lemma N_3_0 : Ps N_3 0 1021 := ps _ _ (by decide +kernel)
lemma N_3_1021 : Ps N_3 1021 3036 := ps _ _ (by decide +kernel)
lemma N_3_3036 : Ps N_3 3036 6553 := ps _ _ (by decide +kernel)
lemma N_3_6553 : Ps N_3 6553 13065 := ps _ _ (by decide +kernel)
lemma N_3_13065 : Ps N_3 13065 19488 := ps _ _ (by decide +kernel)
lemma N_3_19488 : Ps N_3 19488 25284 := ps _ _ (by decide +kernel)
lemma N_3_25284 : Ps N_3 25284 32382 := ps _ _ (by decide +kernel)
lemma N_3_32382 : Ps N_3 32382 38298 := ps _ _ (by decide +kernel)
lemma N_3_38298 : Ps N_3 38298 40918 := ps _ _ (by decide +kernel)
lemma N_3_40918 : Ps N_3 40918 43206 := ps _ _ (by decide +kernel)
lemma N_3_43206 : Ps N_3 43206 44011 := ps _ _ (by decide +kernel)
lemma hN3 : Ps d3.N 0 44011 := Ps.e (by decide +kernel) <| N_3_0.j <| N_3_1021.j <| N_3_3036.j <| N_3_6553.j <| N_3_13065.j <| N_3_19488.j <| N_3_25284.j <| N_3_32382.j <| N_3_38298.j <| N_3_40918.j <| N_3_43206
lemma u3 : UB {i | ¬ i.val < 5} (529.159 : ℚ) := d3.bound hP3 hC3 hT3 hN3 (by unfold Sp; decide +kernel) _ (by decide +kernel)
end
theorem main : Facts → Claim (-529.159) ∧ ¬Claim (545.5221) := by
  intro _
  --> a✝ : Facts
  obtain ⟨a,b⟩ := fin u5 u3 (by norm_num) (by norm_num)
  --> a : -↑529.159 ≤ quantity;  b : quantity ≤ ↑545.522
  unfold Claim
  --> ⊢ -529.159 ≤ quantity ∧ ¬545.5221 ≤ quantity
  norm_num at a b ⊢
  --> a : -(529159 / 1000) ≤ quantity;  b : quantity ≤ 272761 / 500
  --> ⊢ -(529159 / 1000) ≤ quantity ∧ quantity < 5455221 / 10000
  constructor <;> linarith
```
